# C₂H⁵⁺: total scattering: bounds proved in Lean

## Problem

I want rigorous lower and upper bounds on the total X-ray scattering intensity, averaged over orientations, in the ground state of C₂H⁵⁺ in a linear arrangement. That is the mean of Σ sin(q rᵢⱼ)/(q rᵢⱼ) over all i and j, where each term with i = j counts as 1 and q = 4.2 bohr⁻¹. The Hamiltonian is the nonrelativistic Coulomb one, with fixed point nuclei, whose positions the Lean file below gives in bohr. If the lowest level is degenerate, I want the least value over its real wave functions.

## Result

The exact value is between 8.35029 and 12.22804. The bounds differ by 32% of the upper one.

## The claim in Lean 4

```lean
import Mathlib

open MeasureTheory

abbrev Space := EuclideanSpace ℝ (Fin 3)

/-- `N` quantum particles: their masses, their potential energy, and a condition on their wave function. -/
structure Particles (N : ℕ) where
  mass : Fin N → ℝ
  potential : (Fin N → Space) → ℝ
  Allowed : ((Fin N → Space) → ℝ) → Prop

def Particles.IsState {N : ℕ} (S : Particles N) (ψ : (Fin N → Space) → ℝ) : Prop :=
  ContDiff ℝ (⊤ : ℕ∞) ψ ∧ HasCompactSupport ψ ∧ S.Allowed ψ ∧ ∫ x, ψ x ^ 2 = 1

noncomputable def kinetic {N : ℕ} (mass : Fin N → ℝ) (ψ : (Fin N → Space) → ℝ)
    (x : Fin N → Space) : ℝ :=
  ∑ i, ∑ k, fderiv ℝ ψ x (Pi.single i (EuclideanSpace.single k 1)) ^ 2 / (2 * mass i)

noncomputable def Particles.energy {N : ℕ} (S : Particles N) (ψ : (Fin N → Space) → ℝ) : ℝ :=
  ∫ x, (kinetic S.mass ψ x + S.potential x * ψ x ^ 2)

noncomputable def Particles.groundEnergy {N : ℕ} (S : Particles N) : ℝ :=
  sInf (S.energy '' {ψ | S.IsState ψ})

/-- The Pauli principle for electrons, of which the first `up` have spin up and the rest spin down. -/
def Pauli {N : ℕ} (up : ℕ) (ψ : (Fin N → Space) → ℝ) : Prop :=
  ∀ i j : Fin N, i ≠ j → (i.val < up ↔ j.val < up) → ∀ x, ψ (x ∘ Equiv.swap i j) = -ψ x

/-- The Coulomb energy of electrons at `x`, among nuclei given as (charge, position). -/
noncomputable def coulomb {N : ℕ} (nuclei : List (ℝ × Space)) (x : Fin N → Space) : ℝ :=
  ∑ i, ((∑ j ∈ Finset.Iio i, 1 / ‖x i - x j‖) - (nuclei.map fun n => n.1 / ‖x i - n.2‖).sum)

/-- The Coulomb repulsion of the nuclei, with each pair counted once. -/
noncomputable def nuclearRepulsion : List (ℝ × Space) → ℝ
  | [] => 0
  | n :: rest => (rest.map fun m => n.1 * m.1 / ‖n.2 - m.2‖).sum + nuclearRepulsion rest

/-- `N` electrons, `up` of them with spin up, among fixed nuclei. -/
noncomputable def molecule (N up : ℕ) (nuclei : List (ℝ × Space)) : Particles N where
  mass _ := 1
  potential x := coulomb nuclei x + nuclearRepulsion nuclei
  Allowed := Pauli up

/-- The same particles, with a further condition on their wave function. -/
def Particles.restrict {N : ℕ} (S : Particles N) (P : ((Fin N → Space) → ℝ) → Prop) : Particles N :=
  { S with Allowed := fun ψ => S.Allowed ψ ∧ P ψ }

/-- The same particles, with `V` added to their potential energy. -/
def Particles.perturb {N : ℕ} (S : Particles N) (V : (Fin N → Space) → ℝ) : Particles N :=
  { S with potential := fun x => S.potential x + V x }

/-- The energy levels, by the min-max principle. They are counted from 0, with multiplicity. -/
noncomputable def Particles.level {N : ℕ} (S : Particles N) (k : ℕ) : ℝ :=
  sInf {E | ∃ ψ : Fin (k + 1) → (Fin N → Space) → ℝ, ∀ c : Fin (k + 1) → ℝ, ∑ a, c a ^ 2 = 1 →
    S.IsState (∑ a, c a • ψ a) ∧ S.energy (∑ a, c a • ψ a) ≤ E}

noncomputable def mean {N : ℕ} (f ψ : (Fin N → Space) → ℝ) : ℝ :=
  ∫ x, f x * ψ x ^ 2

/-- The value of `A` in the ground state, or its least value if there are several: the lower limit of
`A ψ` as the energy of `ψ` tends to the lowest. -/
noncomputable def Particles.groundValue {N : ℕ} (S : Particles N) (A : ((Fin N → Space) → ℝ) → ℝ) : ℝ :=
  sSup {a | ∃ ε > 0, ∀ ψ, S.IsState ψ → S.energy ψ ≤ S.groundEnergy + ε → a ≤ A ψ}

noncomputable def nuclei : List (ℝ × Space) :=
  [(6, !₂[0, 0, -1.286]), (6, !₂[0, 0, 1.889]), (1, !₂[0, 0, -3.621])]

noncomputable def quantity : ℝ :=
  (molecule 8 4 nuclei).groundValue (mean fun x => ∑ i, ∑ j, Real.sinc (4.2 * ‖x i - x j‖))

def Claim (bound : ℝ) : Prop :=
  bound ≤ quantity
```

## Numerical facts

These assertions were checked in ball arithmetic. The proof assumes them, as the proposition `Facts` about exact real numbers, with their definitions in the namespace `Numerics`. A body of `...` stands for an array in the certificate.

```python
bits = 128
# Sums of Gaussians: 0, 1 bound the inverse pair potentials; 2, 4 bound 1/r; 3 is 2 shifted; 5 is 1; 6 is a Green function.
def sz(i: Nat) -> Nat: ...
def nk(g: Nat) -> Nat: ...
def par(i: Nat) -> Real: ...
def kt(g: Nat, k: Nat) -> Real: ...
def kp(g: Nat, k: Nat, i: Nat) -> Real: ...
def lam(g: Nat) -> Real: ...
def czero(g: Nat) -> Real: ...
@table(7,48)
def kc(g: Nat, k: Nat) -> Real:
    return kp(g,k,0)+kp(g,k,1)+kp(g,k,2)
def gs(g: Nat, u: Real) -> Real:
    return sum(kc(g,k)*exp(-kt(g,k)*u) for k in range(nk(g)))
def gerr(g: Nat, n: Nat, u: Real, v: Real) -> Real:
    @table(nk(g))
    def e(k: Nat) -> Real:
        return kc(g,k)*exp(-kt(g,k)*u)
    @table(nk(g))
    def x(k: Nat) -> Real:
        return -kt(g,k)*(v-u)
    return sum(abs(sum(e(k)*x(k)**(m+1) for k in range(nk(g))))/factorial(m+1) for m in range(n))+sum(abs(e(k))*(abs(x(k))**(n+1)*exp(abs(x(k)))) for k in range(nk(g)))
def gtail(g: Nat, u: Real) -> Real:
    return sum(abs(kc(g,k+1))*exp(-kt(g,k+1)*u) for k in range(nk(g)-1))
def grid(a: Real, h: Real, i: Nat) -> Real:
    return a*(exp(h*i)-1)
eps = par(0)
bb = par(1)
mu = par(2)
eta = par(3)
aa = 1/2-52*eps
def ckR(g: Nat, r: Real, s: Real) -> Real:
    return min(1+lam(g)/2.1*sin(4.2*r)-4.2*(s-r), (gs(g,r**2)-gerr(g,8,r**2,s**2))*((1+lam(g)/2.1*sin(4.2*r)-4.2*(s-r))/s+czero(g))-1)
def ckU(r: Real, s: Real) -> Real:
    return gs(2,s**2)+eps/s**2-1/r
def ckL(r: Real, s: Real) -> Real:
    return 1/s-gs(4,r**2)
def ckG(u: Real, v: Real) -> Real:
    return (4*aa*u+bb)*gs(6,v)-1
assert all(0<nk(g) and kt(g,0)==0 and all(0<kt(g,k+1) for k in range(nk(g)-1)) for g in range(7))
assert 0<eps and 0<bb and 0<aa and 0<eta and eta<1
assert all(abs(lam(g))<2.1 and 0<czero(g) and 1<=(kc(g,0)-gtail(g,grid(1,0.000025,240000)**2))*czero(g) and all(0<=ckR(g,grid(1,0.000025,i),grid(1,0.000025,i+1)) for i in range(240000)) for g in range(2))
assert all(0<=kc(2,k) for k in range(nk(2))) and 1/(eps+grid(eps,0.00002,1000000))<=kc(2,0)-gtail(2,(eps+grid(eps,0.00002,1000000))**2) and all(0<=ckU(eps+grid(eps,0.00002,i),eps+grid(eps,0.00002,i+1)) for i in range(1000000))
assert kc(4,0)+gtail(4,grid(0.001,0.00002,700000)**2)<=0 and all(0<=ckL(grid(0.001,0.00002,i),grid(0.001,0.00002,i+1)) for i in range(700000))
assert 1<=(4*aa*grid(0.1,0.000004,5500000)+bb)*(kc(6,0)-gtail(6,grid(0.1,0.000004,5500000))) and all(0<=ckG(grid(0.1,0.000004,i),grid(0.1,0.000004,i+1)) for i in range(5500000))
assert all(0<=kc(2*g+2,k+1) for g in range(3) for k in range(nk(2*g+2)-1))
assert nk(3)==nk(2) and all(kt(3,k)==kt(2,k) for k in range(nk(2))) and all(kc(3,k+1)==kc(2,k+1) for k in range(nk(2)-1)) and mu+bb<=13*(kc(3,0)-kc(2,0)) and nk(5)==1 and kc(5,0)==1

# Integrals on the line. A negative t stands for the delta kernel.
def mom(n: Nat, a: Real) -> Real:
    return sqrt(pi/a) if n==0 else (0 if n==1 else (real(n)-1)/(2*a)*mom(n-2,a))
def inc(n: Nat, a: Real, x: Real) -> Real:
    return sqrt(pi)/2/sqrt(a)*erf(sqrt(a)*x) if n==0 else (-exp(-a*x**2)/(2*a) if n==1 else ((real(n)-1)*inc(n-2,a,x)-x**(n-1)*exp(-a*x**2))/(2*a))
def kmm(t: Real, m: Nat, a: Real, n: Nat, b: Real) -> Real:
    return 0 if (m+n)%2==1 else (mom(m+n,a+b) if t<0 else sum(0 if (n-k)%2==1 else choose(n,k)*(t/(b+t))**k*mom(n-k,b+t)*mom(m+k,a+b*t/(b+t)) for k in range(n+1)))
def kss(t: Real, a: Real, c: Real, b: Real, d: Real) -> Real:
    return sqrt(pi/(a+b))*exp(-(a*b/(a+b))*(c-d)**2) if t<0 else pi/sqrt(a*b+(a+b)*t)*exp(-(a*b*t/(a*b+(a+b)*t))*(c-d)**2)
def ksP(t: Real, a: Real, b: Real) -> Real:
    return sqrt(pi/(a+b)) if t<0 else pi/sqrt(a*b+(a+b)*t)
def ksQ(t: Real, a: Real, b: Real) -> Real:
    return -(a*b/(a+b)) if t<0 else -(a*b*t/(a*b+(a+b)*t))
def kim(t: Real, l: Real, u: Real, n: Nat, b: Real) -> Real:
    return inc(n,b,u)-inc(n,b,l) if t<0 else sum(0 if (n-k)%2==1 else choose(n,k)*(t/(b+t))**k*mom(n-k,b+t)*(inc(k,b*t/(b+t),u)-inc(k,b*t/(b+t),l)) for k in range(n+1))
def inc2(t: Real, x: Real) -> Real:
    return x*inc(0,t,x)-inc(1,t,x)
def kii(t: Real, l: Real, u: Real, p: Real, q: Real) -> Real:
    return max(min(u,q)-max(l,p),0) if t<0 else inc2(t,q-l)-inc2(t,p-l)-inc2(t,q-u)+inc2(t,p-u)
def pf(a: Real, c: Real, b: Real, d: Real) -> Real:
    return exp(-(a*b/(a+b))*(c-d)**2)
def pm(a: Real, c: Real, b: Real, d: Real) -> Real:
    return (a*c+b*d)/(a+b)
def dmm(m: Nat, a: Real, n: Nat, b: Real) -> Real:
    return real(m)*n*mom(m-1+(n-1),a+b)-2*b*m*mom(m-1+(n+1),a+b)-2*a*n*mom(m+1+(n-1),a+b)+4*a*b*mom(m+1+(n+1),a+b)
def dss(a: Real, c: Real, b: Real, d: Real) -> Real:
    return 4*a*b*pf(a,c,b,d)*(mom(2,a+b)+(pm(a,c,b,d)-c)*(pm(a,c,b,d)-d)*mom(0,a+b))

# Primitives, basis functions and orbitals.
nE = sz(0)
nX = sz(1)
nZ = sz(2)
nP = sz(3)
nT = sz(4)
nF = sz(5)
def xn(i: Nat) -> Nat: ...
def xe(i: Nat) -> Nat: ...
def px(i: Nat) -> Nat: ...
def py(i: Nat) -> Nat: ...
def pz(i: Nat) -> Nat: ...
def te(t: Nat) -> Nat: ...
def tx(t: Nat, k: Nat) -> Nat: ...
def ty(t: Nat, k: Nat) -> Nat: ...
def ft(m: Nat) -> Nat: ...
def fz(m: Nat) -> Nat: ...
def fp(m: Nat, k: Nat) -> Nat: ...
def bo(c: Nat) -> Nat: ...
def nb(c: Nat) -> Nat: ...
def no(g: Nat, c: Nat) -> Nat: ...
def nM(g: Nat) -> Nat: ...
def oc(g: Nat, a: Nat) -> Nat: ...
def oi(g: Nat, a: Nat) -> Nat: ...
def ta(r: Nat) -> Nat: ...
def tb(r: Nat) -> Nat: ...
def ex(e: Nat) -> Real: ...
def za(s: Nat) -> Real: ...
def zc(s: Nat) -> Real: ...
def hc(t: Nat, k: Nat) -> Real: ...
def od(g: Nat, c: Nat, i: Nat, s: Nat) -> Real: ...
assert all(0<ex(e) for e in range(nE)) and all(0<za(s) for s in range(nZ)) and all(xe(px(i))<nE and xe(py(i))<nE and pz(i)<nZ for i in range(nP))
assert all(ft(m)<128 and fz(m)<128 and te(ft(m))<128 and all(fp(m,k)<nP and pz(fp(m,k))==fz(m) and xe(px(fp(m,k)))==te(ft(m)) and xe(py(fp(m,k)))==te(ft(m)) and xn(px(fp(m,k)))==tx(ft(m),k) and xn(py(fp(m,k)))==ty(ft(m),k) for k in range(2)) for m in range(nF))
assert all(bo(c)+s<nF and all(tx(ft(bo(c)+s),k)%2==c%2 and ty(ft(bo(c)+s),k)%2==c//2%2 for k in range(2)) for c in range(4) for s in range(nb(c)))
assert all(0<nM(g) and nM(g)<128 and all(oc(g,a)<4 and oi(g,a)<no(g,oc(g,a)) and all(a==b or oc(g,a)!=oc(g,b) or oi(g,a)!=oi(g,b) for b in range(nM(g))) for a in range(nM(g))) for g in range(3))
def tri(a: Nat, b: Nat) -> Nat:
    return max(a,b)*(max(a,b)+1)//2+min(a,b)
assert all(ta(tri(a,b))==max(a,b) and tb(tri(a,b))==min(a,b) for a in range(128) for b in range(128))
@table(nX,nX)
def sx(i: Nat, j: Nat) -> Real:
    return kmm(-1,xn(i),ex(xe(i)),xn(j),ex(xe(j)))
@table(nX,nX)
def dx(i: Nat, j: Nat) -> Real:
    return dmm(xn(i),ex(xe(i)),xn(j),ex(xe(j)))
def sw(i: Nat, j: Nat) -> Real:
    return kss(-1,za(i),zc(i),za(j),zc(j))
@table(nP,nP)
def SP(i: Nat, j: Nat) -> Real:
    return sx(px(i),px(j))*sx(py(i),py(j))*sw(pz(i),pz(j))
@table(nP,nP)
def TP(i: Nat, j: Nat) -> Real:
    return dx(px(i),px(j))*sx(py(i),py(j))*sw(pz(i),pz(j))+sx(px(i),px(j))*dx(py(i),py(j))*sw(pz(i),pz(j))+sx(px(i),px(j))*sx(py(i),py(j))*dss(za(pz(i)),zc(pz(i)),za(pz(j)),zc(pz(j)))
@table(nF,nF)
def SF(m: Nat, n: Nat) -> Real:
    return sum(hc(ft(m),k)*sum(hc(ft(n),l)*SP(fp(m,k),fp(n,l)) for l in range(2)) for k in range(2))
@table(3,4,sz(6),sz(6))
def SG(g: Nat, c: Nat, i: Nat, j: Nat) -> Real:
    return sum(od(g,c,i,s)*sum(od(g,c,j,t)*SF(bo(c)+s,bo(c)+t) for t in range(nb(c))) for s in range(nb(c)))
@table(3,4,sz(6),sz(6))
def GS(g: Nat, c: Nat, i: Nat, s: Nat) -> Real:
    return ((1 if s==i else 0)-sum(sum(GS(g,c,j,t)*SG(g,c,i,t) for t in range(no(g,c)))*GS(g,c,j,s) for j in range(i)))/sqrt(SG(g,c,i,i)-sum(sum(GS(g,c,j,t)*SG(g,c,i,t) for t in range(no(g,c)))**2 for j in range(i))) if i<no(g,c) else 0
assert all(0<SG(g,c,i,i)-sum(sum(GS(g,c,j,t)*SG(g,c,i,t) for t in range(no(g,c)))**2 for j in range(i)) for g in range(3) for c in range(4) for i in range(no(g,c)))
mM = sz(7)
@table(3,mM,nb(0))
def Cf(g: Nat, a: Nat, s: Nat) -> Real:
    return sum(GS(g,oc(g,a),oi(g,a),t)*od(g,oc(g,a),t,s) for t in range(no(g,oc(g,a))))
@table(3,mM,nP)
def Co(g: Nat, a: Nat, i: Nat) -> Real:
    return sum(Cf(g,a,s)*sum(hc(ft(bo(oc(g,a))+s),k) if fp(bo(oc(g,a))+s,k)==i else 0 for k in range(2)) for s in range(nb(oc(g,a))))
def nq(n: Nat) -> Real:
    return 1 if n==2 else real(6)
def nz(n: Nat) -> Real:
    return -1.286 if n==0 else (1.889 if n==1 else -3.621)
def VP(i: Nat, j: Nat) -> Real:
    return sum(kc(4,k)*(kmm(-1,xn(px(i)),ex(xe(px(i)))+kt(4,k),xn(px(j)),ex(xe(px(j))))*kmm(-1,xn(py(i)),ex(xe(py(i)))+kt(4,k),xn(py(j)),ex(xe(py(j))))*sum(nq(n)*pf(za(pz(i)),zc(pz(i)),kt(4,k),nz(n))*kss(-1,za(pz(i))+kt(4,k),pm(za(pz(i)),zc(pz(i)),kt(4,k),nz(n)),za(pz(j)),zc(pz(j))) for n in range(3))) for k in range(nk(4)))
@table(nP,nP)
def HP(i: Nat, j: Nat) -> Real:
    return (1/2+32*eps)*TP(i,j)-VP(i,j)
@table(nM(2),nM(2))
def HT(a: Nat, b: Nat) -> Real:
    return sum(Co(2,a,i)*sum(Co(2,b,j)*HP(i,j) for j in range(nP)) for i in range(nP))

# The trial function.
def sid(a: Nat, b: Nat, c: Nat, d: Nat) -> Nat: ...
def did(u: Nat, v: Nat) -> Nat: ...
def sgn(a: Nat, b: Nat, c: Nat, d: Nat) -> Real: ...
def cc(i: Nat) -> Real: ...
nO = nM(2)
assert all(sid(b,a,c,d)==sid(a,b,c,d) and sid(a,c,b,d)==sid(a,b,c,d) and sid(a,b,d,c)==sid(a,b,c,d) and sgn(b,a,c,d)==-sgn(a,b,c,d) and sgn(a,c,b,d)==-sgn(a,b,c,d) and sgn(a,b,d,c)==-sgn(a,b,c,d) for a in range(nO) for b in range(nO) for c in range(nO) for d in range(nO))
def ci(i0: Nat, i1: Nat, i2: Nat, i3: Nat, i4: Nat, i5: Nat, i6: Nat, i7: Nat) -> Real:
    return 0 if did(sid(i0,i1,i2,i3),sid(i4,i5,i6,i7))==0 else sgn(i0,i1,i2,i3)*sgn(i4,i5,i6,i7)*cc(did(sid(i0,i1,i2,i3),sid(i4,i5,i6,i7)))

# Two-electron integrals.
def ze(p: Nat) -> Nat: ...
def yz(g: Nat, b: Nat, k: Nat) -> Nat: ...
def np(c: Nat) -> Nat: ...
def pp(m: Nat, n: Nat) -> Nat: ...
def qa(c: Nat, j: Nat) -> Nat: ...
def qb(c: Nat, j: Nat) -> Nat: ...
def nQ(g: Nat) -> Nat: ...
def qo(g: Nat, q: Nat) -> Nat: ...
def qf(g: Nat, q: Nat) -> Nat: ...
def qc(g: Nat, q: Nat) -> Nat: ...
def qid(g: Nat, a: Nat, m: Nat) -> Nat: ...
def yn(g: Nat, b: Nat) -> Nat: ...
def ya(g: Nat, b: Nat, u: Nat, t: Nat) -> Nat: ...
def yb(g: Nat, b: Nat, u: Nat, t: Nat) -> Nat: ...
def ys(g: Nat, b: Nat, k: Nat) -> Nat: ...
def yl(g: Nat, b: Nat, k: Nat) -> Nat: ...
def yo(g: Nat, b: Nat, k: Nat) -> Nat: ...
def yw(g: Nat, b: Nat, u: Nat, t: Nat) -> Real: ...
def yd(i: Nat, j: Nat) -> Real: ...
def yeps(g: Nat) -> Real: ...
def cx(c: Nat, d: Nat) -> Nat:
    return (c+d)%2+2*((c//2+d//2)%2)
def rc(g: Nat, r: Nat) -> Nat:
    return cx(oc(g,ta(r)),oc(g,tb(r)))
def fa(w: Nat, i: Nat, j: Nat) -> Nat:
    return max(i,j) if 2*max(i,j)<=w else w-max(i,j)
def fb(w: Nat, i: Nat, j: Nat) -> Nat:
    return min(i,j) if 2*max(i,j)<=w else w+1-min(i,j)
def ua(w: Nat, i: Nat, j: Nat) -> Nat:
    return i if j<=i else w-i
def ub(w: Nat, i: Nat, j: Nat) -> Nat:
    return j if j<=i else w+1-j
def ysg(b: Nat) -> Real:
    return 1 if b<4 else -1
@table(sz(8))
def yv(i: Nat) -> Real:
    return (yd(0,i)+256*yd(1,i)+65536*yd(2,i))*par(4)
wZ = sz(15)
assert all(tri(fz(a),fz(b))<=wZ for a in range(nF) for b in range(nF))
assert all(ex(ta(ze(p)))+ex(tb(ze(p)))==za(ta(p))+za(tb(p)) for p in range(wZ+1))
assert all(pp(bo(c)+s,bo(d)+t)<=np(cx(c,d)) and qa(cx(c,d),pp(bo(c)+s,bo(d)+t))==max(bo(c)+s,bo(d)+t) and qb(cx(c,d),pp(bo(c)+s,bo(d)+t))==min(bo(c)+s,bo(d)+t) for c in range(4) for d in range(4) for s in range(nb(c)) for t in range(nb(d)))
assert all(qo(g,qid(g,a,bo(oc(g,b))+s))==a and qf(g,qid(g,a,bo(oc(g,b))+s))==bo(oc(g,b))+s and qc(g,qid(g,a,bo(oc(g,b))+s))==cx(oc(g,a),oc(g,b)) for g in range(3) for a in range(nM(g)) for b in range(a+1) for s in range(nb(oc(g,b))))
assert all(yz(g,b,ys(g,b,k)+r)==yz(g,b,k) for g in range(2) for b in range(8) for k in range(yn(g,b)) for r in range(yl(g,b,k)))
assert all(all(ys(g,b,k)+yl(g,b,k)<=yn(g,b) and all(ya(g,b,k,t)<nM(g) and yb(g,b,k,t)<nM(g) and cx(oc(g,ya(g,b,k,t)),oc(g,yb(g,b,k,t)))==b%4 for t in range(2)) for k in range(yn(g,b))) for g in range(2) for b in range(8))
@table(wZ+1)
def zpf(r: Nat) -> Real:
    return pf(za(ta(r)),zc(ta(r)),za(tb(r)),zc(tb(r)))
@table(wZ+1)
def zpm(r: Nat) -> Real:
    return pm(za(ta(r)),zc(ta(r)),za(tb(r)),zc(tb(r)))
def pick(i: Nat, i0: Nat, i1: Nat, i2: Nat, i3: Nat, i4: Nat, i5: Nat, i6: Nat, i7: Nat) -> Nat:
    return i0 if i==0 else i1 if i==1 else i2 if i==2 else i3 if i==3 else i4 if i==4 else i5 if i==5 else i6 if i==6 else i7
def Big(g: Nat) -> Real:
    @table(tri(nE,0),7,tri(nE,0),7,nk(g))
    def J(p: Nat, m: Nat, q: Nat, n: Nat, k: Nat) -> Real:
        return kmm(kt(g,k),m,ex(ta(p))+ex(tb(p)),n,ex(ta(q))+ex(tb(q)))
    def Tr0(a: Nat, b: Nat, c: Nat, d: Nat, k: Nat) -> Real:
        return sum(0 if hc(a,i)==0 or hc(b,j)==0 else hc(a,i)*hc(b,j)*sum(0 if hc(c,u)==0 or hc(d,v)==0 else hc(c,u)*hc(d,v)*(J(tri(te(a),te(b)),tx(a,i)+tx(b,j),tri(te(c),te(d)),tx(c,u)+tx(d,v),k)*J(tri(te(a),te(b)),ty(a,i)+ty(b,j),tri(te(c),te(d)),ty(c,u)+ty(d,v),k)) for u in range(2) for v in range(2)) for i in range(2) for j in range(2))
    @table(tri(nT,0),tri(nT,0),nk(g))
    def Tr(p: Nat, q: Nat, k: Nat) -> Real:
        return kc(g,k)*Tr0(ta(p),tb(p),ta(q),tb(q),k)
    def Z0(p: Nat, q: Nat, k: Nat) -> Real:
        return zpf(p)*zpf(q)*kss(kt(g,k),za(ta(p))+za(tb(p)),zpm(p),za(ta(q))+za(tb(q)),zpm(q))
    @table(tri(nE,0),tri(nE,0),nk(g))
    def ZP(p: Nat, q: Nat, k: Nat) -> Real:
        return ksP(kt(g,k),ex(ta(p))+ex(tb(p)),ex(ta(q))+ex(tb(q)))
    @table(tri(nE,0),tri(nE,0),nk(g))
    def ZQ(p: Nat, q: Nat, k: Nat) -> Real:
        return ksQ(kt(g,k),ex(ta(p))+ex(tb(p)),ex(ta(q))+ex(tb(q)))
    def Z1(p: Nat, q: Nat, k: Nat) -> Real:
        return zpf(p)*zpf(q)*(ZP(ze(p),ze(q),k)*exp(ZQ(ze(p),ze(q),k)*(zpm(p)-zpm(q))**2))
    @table(wZ//2+1,wZ+2,nk(g))
    def Z(i: Nat, j: Nat, k: Nat) -> Real:
        return Z1(ua(wZ,i,j),ub(wZ,i,j),k)
    def E0(p: Nat, q: Nat, i: Nat, j: Nat) -> Real:
        return sum(Tr(p,q,k)*Z(i,j,k) for k in range(nk(g)))
    def E1(a: Nat, b: Nat, c: Nat, d: Nat) -> Real:
        return E0(tri(ft(a),ft(b)),tri(ft(c),ft(d)),fa(wZ,tri(fz(a),fz(b)),tri(fz(c),fz(d))),fb(wZ,tri(fz(a),fz(b)),tri(fz(c),fz(d))))
    def E2(c: Nat, i: Nat, j: Nat) -> Real:
        return E1(qa(c,i),qb(c,i),qa(c,j),qb(c,j))
    @table(4,np(0)//2+1,np(0)+2)
    def E(c: Nat, i: Nat, j: Nat) -> Real:
        return E2(c,ua(np(c),i,j),ub(np(c),i,j)) if 2*i<=np(c) and j<=np(c)+1 else 0
    @table(np(0)+1,nQ(g))
    def H1(j: Nat, q: Nat) -> Real:
        return sum(Cf(g,qo(g,q),s)*E(qc(g,q),fa(np(qc(g,q)),j,pp(bo(oc(g,qo(g,q)))+s,qf(g,q))),fb(np(qc(g,q)),j,pp(bo(oc(g,qo(g,q)))+s,qf(g,q)))) for s in range(nb(oc(g,qo(g,q))))) if j<=np(qc(g,q)) else 0
    @table(tri(nM(g),0),np(0)+1)
    def H2(r: Nat, j: Nat) -> Real:
        return sum(Cf(g,tb(r),s)*H1(j,qid(g,ta(r),bo(oc(g,tb(r)))+s)) for s in range(nb(oc(g,tb(r)))))
    @table(tri(nM(g),0),nQ(g))
    def H3(r: Nat, q: Nat) -> Real:
        return sum(Cf(g,qo(g,q),s)*H2(r,pp(bo(oc(g,qo(g,q)))+s,qf(g,q))) for s in range(nb(oc(g,qo(g,q))))) if rc(g,r)==qc(g,q) else 0
    @table(tri(nM(g),0),tri(nM(g),0))
    def H4(p: Nat, r: Nat) -> Real:
        return sum(Cf(g,tb(r),s)*H3(p,qid(g,ta(r),bo(oc(g,tb(r)))+s)) for s in range(nb(oc(g,tb(r))))) if rc(g,p)==rc(g,r) else 0
    def R(a: Nat, c: Nat, b: Nat, d: Nat) -> Real:
        return H4(tri(a,c),tri(b,d))
    def frob(b: Nat) -> Real:
        @table(yn(g,b),yn(g,b))
        def Re(u: Nat, v: Nat) -> Real:
            return sum(yw(g,b,u,s)*sum(yw(g,b,v,t)*(2*(R(ya(g,b,u,s),ya(g,b,v,t),yb(g,b,u,s),yb(g,b,v,t))+ysg(b)*R(ya(g,b,u,s),yb(g,b,v,t),yb(g,b,u,s),ya(g,b,v,t)))) for t in range(2)) for s in range(2))
        off = sum(0 if yz(g,b,u)==yz(g,b,v) else Re(u,v)**2 for u in range(yn(g,b)) for v in range(yn(g,b)))
        @table(yn(g,b))
        def Ln(k: Nat) -> Real:
            return sum(yv(yo(g,b,k)+r)**2 for r in range(yl(g,b,k)))
        @table(yn(g,b),yn(g,b))
        def RL(l: Nat, u: Nat) -> Real:
            return sum(yv(yo(g,b,l)+r)*Re(u,ys(g,b,l)+r) for r in range(yl(g,b,l))) if yz(g,b,u)==yz(g,b,l) else 0
        return sum((sum(yv(yo(g,b,k)+r)*RL(l,ys(g,b,k)+r) for r in range(yl(g,b,k)))-(1 if k==l else 0))**2 if yz(g,b,k)==yz(g,b,l) else Ln(k)*(Ln(l)*off) for l in range(yn(g,b)) for k in range(yn(g,b)))
    def loc(i0: Nat, i1: Nat, i2: Nat, i3: Nat, i4: Nat, i5: Nat, i6: Nat, i7: Nat) -> Real:
        return sum(sum(ci(c if i==0 else i0,c if i==1 else i1,c if i==2 else i2,c if i==3 else i3,c if i==4 else i4,c if i==5 else i5,c if i==6 else i6,c if i==7 else i7)*HT(pick(i,i0,i1,i2,i3,i4,i5,i6,i7),c) for c in range(nO))+sum(sum(ci(d if j==0 else (c if i==0 else i0),d if j==1 else (c if i==1 else i1),d if j==2 else (c if i==2 else i2),d if j==3 else (c if i==3 else i3),d if j==4 else (c if i==4 else i4),d if j==5 else (c if i==5 else i5),d if j==6 else (c if i==6 else i6),d if j==7 else (c if i==7 else i7))*R(pick(i,i0,i1,i2,i3,i4,i5,i6,i7),c,pick(j,i0,i1,i2,i3,i4,i5,i6,i7),d) if cx(oc(g,pick(i,i0,i1,i2,i3,i4,i5,i6,i7)),oc(g,c))==cx(oc(g,pick(j,i0,i1,i2,i3,i4,i5,i6,i7)),oc(g,d)) else 0 for c in range(nO) for d in range(nO)) if j<i else 0 for j in range(8)) for i in range(8))-par(5)*ci(i0,i1,i2,i3,i4,i5,i6,i7)
    return sum(frob(4*s+c) for s in range(2) for c in range(4)) if g<2 else sum(0 if sgn(i0,i1,i2,i3)==0 else sum(0 if did(sid(i0,i1,i2,i3),sid(i4,i5,i6,i7))==0 else ci(i0,i1,i2,i3,i4,i5,i6,i7)*loc(i0,i1,i2,i3,i4,i5,i6,i7) for i4 in range(nO) for i5 in range(nO) for i6 in range(nO) for i7 in range(nO)) for i0 in range(nO) for i1 in range(nO) for i2 in range(nO) for i3 in range(nO))
assert all(0<=yeps(g) and show(Big(g))<=yeps(g)**2 for g in range(2))
assert show(Big(2))<0

# The many-body certificate.
def yk(g: Nat, b: Nat, a: Nat, c: Nat, t: Nat) -> Nat: ...
def gb(g: Nat, a: Nat, c: Nat) -> Nat: ...
def gn(g: Nat, b: Nat) -> Nat: ...
def gi(g: Nat, a: Nat, c: Nat) -> Nat: ...
def gu(g: Nat, b: Nat, u: Nat, t: Nat) -> Nat: ...
def go(g: Nat, e: Nat, b: Nat, u: Nat) -> Nat: ...
def gl(g: Nat, e: Nat, b: Nat, u: Nat) -> Nat: ...
def gf(g: Nat, e: Nat, b: Nat, u: Nat) -> Nat: ...
def dn(g: Nat, b: Nat) -> Nat: ...
def da(g: Nat, b: Nat, u: Nat) -> Nat: ...
def db(g: Nat, b: Nat, u: Nat) -> Nat: ...
def dp(g: Nat, s: Nat, a: Nat, b: Nat) -> Nat: ...
def gw(g: Nat, b: Nat, u: Nat, t: Nat) -> Real: ...
def gd(i: Nat) -> Real: ...
def gc(g: Nat, b: Nat, k: Nat) -> Real: ...
def cv(g: Nat, e: Nat, k: Nat, a: Nat) -> Real: ...
def pv(g: Nat, e: Nat, k: Nat, a: Nat) -> Real: ...
def qv(g: Nat, e: Nat) -> Real: ...
def hP(g: Nat, a: Nat, b: Nat) -> Real: ...
def h2(g: Nat, a: Nat, b: Nat) -> Real: ...
def nu(g: Nat) -> Real: ...
def low(g: Nat) -> Real: ...
mY = sz(9)
mG = sz(10)
def cls(g: Nat, a: Nat, b: Nat) -> Nat:
    return cx(oc(g,a),oc(g,b))
def ye(g: Nat, b: Nat, u: Nat, a: Nat, c: Nat) -> Real:
    return sum(yw(g,b,u,t)*((1 if a==ya(g,b,u,t) and c==yb(g,b,u,t) else 0)+ysg(b)*(1 if a==yb(g,b,u,t) and c==ya(g,b,u,t) else 0)) for t in range(2))

def Ym(g: Nat, b: Nat, u: Nat, k: Nat) -> Real:
    return yv(yo(g,b,k)+(u-ys(g,b,k))) if ys(g,b,k)<=u and u<ys(g,b,k)+yl(g,b,k) else 0
@table(2,8,mY,mY)
def YE(g: Nat, b: Nat, u: Nat, v: Nat) -> Real:
    return sum(Ym(g,b,u,yz(g,b,u)+k)*Ym(g,b,v,yz(g,b,u)+k) for k in range(min(min(u,v)+1,yn(g,b))-yz(g,b,u))) if u<yn(g,b) and v<yn(g,b) and yz(g,b,u)==yz(g,b,v) else 0
assert all(Ym(g,b,u,k)==0 or (yz(g,b,u)==yz(g,b,k) and yz(g,b,u)<=k and k<=u) for g in range(2) for b in range(8) for k in range(yn(g,b)) for u in range(yn(g,b)))
assert all(yk(g,b,a,c,0)!=yk(g,b,a,c,1) and yk(g,b,a,c,0)<yn(g,b) and yk(g,b,a,c,1)<yn(g,b) for g in range(2) for b in range(8) for a in range(nM(g)) for c in range(nM(g)))
assert all((u==yk(g,b,ya(g,b,u,t),yb(g,b,u,t),0) or u==yk(g,b,ya(g,b,u,t),yb(g,b,u,t),1)) and (u==yk(g,b,yb(g,b,u,t),ya(g,b,u,t),0) or u==yk(g,b,yb(g,b,u,t),ya(g,b,u,t),1)) for g in range(2) for b in range(8) for u in range(yn(g,b)) for t in range(2))
@table(2,8,mM,mM,2)
def yt(g: Nat, b: Nat, a: Nat, c: Nat, t: Nat) -> Real:
    return ye(g,b,yk(g,b,a,c,t),a,c)
def YY(g: Nat, a: Nat, b: Nat, c: Nat, d: Nat) -> Real:
    return sum(sum(yt(g,n,a,b,s)*sum(yt(g,n,c,d,t)*YE(g,n,yk(g,n,a,b,s),yk(g,n,c,d,t)) for t in range(2)) for s in range(2)) if cls(g,a,b)==n%4 and cls(g,c,d)==n%4 else 0 for n in range(8))
@table(2,2,4,mG,mG)
def GL(g: Nat, e: Nat, b: Nat, u: Nat, k: Nat) -> Real:
    return sum(gw(g,b,u,t)*gd(go(g,e,b,gu(g,b,u,t))+k-gf(g,e,b,gu(g,b,u,t))) if gf(g,e,b,gu(g,b,u,t))<=k and k<gf(g,e,b,gu(g,b,u,t))+gl(g,e,b,gu(g,b,u,t)) else 0 for t in range(2))
@table(2,2,4,mG,mG)
def GG(g: Nat, e: Nat, b: Nat, u: Nat, v: Nat) -> Real:
    return sum(GL(g,e,b,u,k)*GL(g,e,b,v,k) for k in range(gn(g,b))) if v<=u else 0
def GZ(g: Nat, e: Nat, a: Nat, c: Nat, b: Nat, d: Nat) -> Real:
    return GG(g,e,gb(g,a,c),max(gi(g,a,c),gi(g,b,d)),min(gi(g,a,c),gi(g,b,d))) if gb(g,a,c)<4 and gb(g,a,c)==gb(g,b,d) else 0
assert all(gb(g,a,c)==4 or gb(g,a,c)==cls(g,a,c) for g in range(2) for a in range(nM(g)) for c in range(nM(g)))
@table(2,2,mM,mM)
def CP(g: Nat, e: Nat, a: Nat, c: Nat) -> Real:
    return sum(cv(g,e,k,a)*cv(g,e,k,c) for k in range(nM(g)))-sum(pv(g,e,k,a)*pv(g,e,k,c) for k in range(nM(g)))
assert all(oc(g,a)==oc(g,c) or CP(g,e,a,c)==0 for g in range(2) for e in range(2) for a in range(nM(g)) for c in range(nM(g)))
@table(2,2)
def trp(g: Nat, e: Nat) -> Real:
    return sum(pv(g,e,k,a)**2 for k in range(nM(g)) for a in range(nM(g)))
def KK(g: Nat, e: Nat, a: Nat, b: Nat, c: Nat, d: Nat) -> Real:
    return (1-yeps(g))/2*YY(g,a,b,c,d)-GZ(g,0,c,a,b,d)-(1-2*real(e))*GZ(g,1,c,a,b,d)+(CP(g,e,a,c)-(qv(g,e)**2 if a==c else 0) if b==d else 0)
def KS(g: Nat, e: Nat, s: Real, a: Nat, b: Nat, c: Nat, d: Nat) -> Real:
    return KK(g,e,a,b,c,d)+KK(g,e,b,a,d,c)+s*(KK(g,e,b,a,c,d)+KK(g,e,a,b,d,c))
assert all((s==1 and a==b) or (dp(g,s,a,b)<dn(g,4*s+cls(g,a,b)) and da(g,4*s+cls(g,a,b),dp(g,s,a,b))==a and db(g,4*s+cls(g,a,b),dp(g,s,a,b))==b) for g in range(2) for s in range(2) for a in range(nM(g)) for b in range(a+1))
assert all(e+s==0 or psd(dn(g,4*s+c),lambda u,v: KS(g,e,1-2*real(s),da(g,4*s+c,u),db(g,4*s+c,u),da(g,4*s+c,v),db(g,4*s+c,v))) for g in range(2) for e in range(2) for s in range(2) for c in range(4))
def G1(g: Nat, a: Nat, c: Nat) -> Real:
    return sum(gc(g,gb(g,a,c),k)*GL(g,0,gb(g,a,c),gi(g,a,c),k) for k in range(gn(g,gb(g,a,c)))) if gb(g,a,c)<4 else 0
def K1(g: Nat, a: Nat, c: Nat) -> Real:
    return hP(g,a,c)-2*G1(g,a,c)+(nu(g) if a==c else 0)-sum(sum(GZ(g,e,b,a,b,c) for b in range(nM(g)))+(3+real(e))*CP(g,e,a,c)-(trp(g,e)+2*(3+real(e))*qv(g,e)**2 if a==c else 0) for e in range(2))
assert all(0<=nu(g) and psd(nM(g),lambda a,c: K1(g,a,c)) and low(g)<=show(-8*nu(g)-sum(gc(g,b,k)**2 for b in range(4) for k in range(gn(g,b)))-sum(8*trp(g,e)+8*(3+real(e))*qv(g,e)**2 for e in range(2))) for g in range(2))

# The one-body inequality.
nB = sz(11)
nN = sz(12)
nI = sz(13)
nIz = sz(14)
def bi(i: Nat, d: Nat) -> Nat: ...
def kid(i: Nat, s: Nat) -> Nat: ...
def axis(i: Nat) -> Nat: ...
def il(z: Nat, i: Nat) -> Real: ...
def iu(z: Nat, i: Nat) -> Real: ...
def bd(i: Nat) -> Real: ...
def ZZ(i: Nat, j: Nat) -> Real: ...
def lo(i: Nat, d: Nat) -> Real:
    return il(d//2,bi(i,d))
def hi(i: Nat, d: Nat) -> Real:
    return iu(d//2,bi(i,d))
def gap(l: Real, u: Real, c: Real) -> Real:
    return max(0,max(l-c,c-u))**2
def vmax(i: Nat) -> Real:
    return sum(nq(n)*gs(3,gap(lo(i,0),hi(i,0),0)+gap(lo(i,1),hi(i,1),0)+gap(lo(i,2),hi(i,2),nz(n))) for n in range(3))-eta*bb
def vol(i: Nat) -> Real:
    return (hi(i,0)-lo(i,0))*(hi(i,1)-lo(i,1))*(hi(i,2)-lo(i,2))
assert all(0<bd(i) and vmax(i)<=bd(i) and all(lo(i,d)<hi(i,d) and sqrt(bd(i)/(eta*aa))*(hi(i,d)-lo(i,d))<pi for d in range(3)) for i in range(nB))
assert all(hi(i,0)<=lo(j,0) or hi(j,0)<=lo(i,0) or hi(i,1)<=lo(j,1) or hi(j,1)<=lo(i,1) or hi(i,2)<=lo(j,2) or hi(j,2)<=lo(i,2) for i in range(nB) for j in range(i))
assert all(i<nB or vmax(i)<=0 or (axis(i)<3 and kid(i,0)<i and kid(i,1)<i and lo(kid(i,1),axis(i))<=hi(kid(i,0),axis(i)) and all(lo(kid(i,0),d)<=lo(i,d) and hi(i,d)<=hi(kid(i,1),d) and (d==axis(i) or (lo(kid(i,1),d)<=lo(i,d) and hi(i,d)<=hi(kid(i,0),d))) for d in range(3))) for i in range(nN+1))
assert 13*gs(3,36)<=eta*bb and lo(nN,0)<=-6 and 6<=hi(nN,0) and lo(nN,1)<=-6 and 6<=hi(nN,1) and lo(nN,2)<=-10 and 8<=hi(nN,2)
nV = nk(3)
nG = nk(6)
@table(nG)
def gt(t: Nat) -> Real:
    return -1 if t==0 else 1/kt(6,t)
@table(nG)
def gq(t: Nat) -> Real:
    return kc(6,t) if t==0 else kc(6,t)/sqrt(pi*kt(6,t))**3
@table(nZ,nV,3)
def vf(s: Nat, k: Nat, n: Nat) -> Real:
    return nq(n)*pf(za(s),zc(s),kt(3,k),nz(n))
@table(nZ,nV,3)
def vm(s: Nat, k: Nat, n: Nat) -> Real:
    return pm(za(s),zc(s),kt(3,k),nz(n))
def XX0(t: Nat, i: Nat, j: Nat, k: Nat, l: Nat) -> Real:
    return kmm(gt(t),xn(i),ex(xe(i))+kt(3,k),xn(j),ex(xe(j))+kt(3,l))
def XZ2(q: Real, i: Nat, j: Nat, k: Nat, l: Nat) -> Real:
    return sum(vf(i,k,m)*sum(vf(j,l,n)*exp(q*(vm(i,k,m)-vm(j,l,n))**2) for n in range(3)) for m in range(3))
def XZ0(t: Nat, i: Nat, j: Nat, k: Nat, l: Nat) -> Real:
    return ksP(gt(t),za(i)+kt(3,k),za(j)+kt(3,l))*XZ2(ksQ(gt(t),za(i)+kt(3,k),za(j)+kt(3,l)),i,j,k,l)
@table(nG,tri(nX,0),nV,nV)
def XX1(t: Nat, r: Nat, k: Nat, l: Nat) -> Real:
    return XX0(t,ta(r),tb(r),k,l)
@table(nG,tri(nZ,0),nV,nV)
def XZ1(t: Nat, r: Nat, k: Nat, l: Nat) -> Real:
    return XZ0(t,ta(r),tb(r),k,l)
def XX(t: Nat, i: Nat, j: Nat, k: Nat, l: Nat) -> Real:
    return XX1(t,tri(i,j),k,l) if j<=i else XX1(t,tri(i,j),l,k)
def XZ(t: Nat, i: Nat, j: Nat, k: Nat, l: Nat) -> Real:
    return XZ1(t,tri(i,j),k,l) if j<=i else XZ1(t,tri(i,j),l,k)
assert all(px(i)<128 and py(i)<128 and pz(i)<128 for i in range(nP))
@table(nI,nX,nG,nV)
def IX(i: Nat, j: Nat, t: Nat, l: Nat) -> Real:
    return kim(gt(t),il(0,i),iu(0,i),xn(j),ex(xe(j))+kt(3,l))
@table(nIz,nZ,nG,nV)
def IZ(i: Nat, j: Nat, t: Nat, l: Nat) -> Real:
    return sum(vf(j,l,n)*kim(gt(t),il(1,i)-vm(j,l,n),iu(1,i)-vm(j,l,n),0,za(j)+kt(3,l)) for n in range(3))
@table(2,max(nI,nIz),max(nI,nIz),nG)
def IB(z: Nat, i: Nat, j: Nat, t: Nat) -> Real:
    return kii(gt(t),il(z,i),iu(z,i),il(z,j),iu(z,j))
def vn(j: Nat) -> Nat:
    return nV if j<nP else 1
@table(2*nP,nV)
def vc(j: Nat, k: Nat) -> Real:
    return kc(3,k) if j<nP else 1/13
def WB(t: Nat, i: Nat, j: Nat) -> Real:
    return IB(0,bi(i,0),bi(j,0),t)*IB(0,bi(i,1),bi(j,1),t)*IB(1,bi(i,2),bi(j,2),t)
def WM(t: Nat, i: Nat, j: Nat, q: Nat) -> Real:
    return sum(vc(j,l)*(IX(bi(i,0),px(q),t,l)*IX(bi(i,1),py(q),t,l)*IZ(bi(i,2),pz(q),t,l)) for l in range(vn(j)))
def WV(t: Nat, i: Nat, j: Nat, p: Nat, q: Nat) -> Real:
    return 0 if (xn(px(p))+xn(px(q)))%2==1 or (xn(py(p))+xn(py(q)))%2==1 else sum(vc(i,k)*sum(vc(j,l)*(XX(t,px(p),px(q),k,l)*XX(t,py(p),py(q),k,l)*XZ(t,pz(p),pz(q),k,l)) for l in range(vn(j))) for k in range(vn(i)))
def WW(t: Nat, i: Nat, j: Nat) -> Real:
    return WB(t,i,j) if j<nB else (WM(t,i,j-nB,(j-nB)%nP) if i<nB else WV(t,i-nB,j-nB,(i-nB)%nP,(j-nB)%nP))
nJ = nB+nP+nP
@table(nJ,nP)
def OV(i: Nat, m: Nat) -> Real:
    return WW(0,min(i,nB+nP+m),max(i,nB+nP+m))
def BP(i: Nat, j: Nat) -> Real:
    return aa*TP(i,j)+bb*SP(i,j)
def ZS(i: Nat, j: Nat) -> Real:
    return ZZ(max(i,j),min(i,j))
@table(nP,nP)
def BZ(j: Nat, m: Nat) -> Real:
    return sum(ZS(j,n)*BP(m,n) for n in range(nP))
assert psd(nP,lambda i,j: ZS(i,j)-sum(ZS(i,m)*BZ(j,m) for m in range(nP)))
assert 0<nP and psd(nP,lambda i,j: BP(i,j)-(1e-20 if i==j else 0))
@table(nJ,nP)
def OZ(j: Nat, m: Nat) -> Real:
    return sum(OV(j,n)*ZS(m,n) for n in range(nP))
@table(nJ,nJ)
def GT0(i: Nat, j: Nat) -> Real:
    return sum(gq(t)*WW(t,i,j) for t in range(nG))-sum(OV(i,m)*OZ(j,m) for m in range(nP)) if i<=j else 0
def GT(i: Nat, j: Nat) -> Real:
    return GT0(min(i,j),max(i,j))
@table(2,nJ,mM)
def GO(g: Nat, i: Nat, a: Nat) -> Real:
    return sum(Co(g,a,m)*GT(i,nB+nP+m) for m in range(nP))
@table(2,mM,mM)
def GOO(g: Nat, a: Nat, b: Nat) -> Real:
    return sum(Co(g,a,m)*GO(g,nB+nP+m,b) for m in range(nP))
@table(2,nP,mM)
def M0(g: Nat, i: Nat, a: Nat) -> Real:
    return sum(Co(g,a,m)*SP(m,i) for m in range(nP))
@table(2,nB+nP+mM,mM)
def TT(g: Nat, i: Nat, a: Nat) -> Real:
    return 0 if i<nB else (sum((hP(g,a,b)+hP(g,b,a))/2*M0(g,i-nB,b) for b in range(nM(g))) if i<nB+nP else h2(g,i-(nB+nP),a))
@table(nJ)
def dw(i: Nat) -> Real:
    return bd(i)/vol(i) if i<nB else (1 if i<nB+nP else real(0))
@table(2,nB+nP+mM,mM)
def TG(g: Nat, i: Nat, a: Nat) -> Real:
    return 2*dw(i)*GO(g,i,a)+sum(TT(g,i,b)*GOO(g,b,a) for b in range(nM(g)))
def D2(g: Nat, i: Nat, j: Nat) -> Real:
    return BP(i,j)-OV(nB+i,j)-sum(TT(g,nB+i,a)*M0(g,j,a) for a in range(nM(g)))
def DD(g: Nat, i: Nat, j: Nat) -> Real:
    return (dw(i) if i==j else 0) if i<nB or j<nB else (D2(g,i-nB,j-nB) if i<nB+nP and j<nB+nP else (0 if i<nB+nP or j<nB+nP else 2*h2(g,i-(nB+nP),j-(nB+nP))-hP(g,i-(nB+nP),j-(nB+nP))))
assert all(nM(g)<=nP and psd(nB+nP+nM(g),lambda i,j: (1-eta)*DD(g,i,j)-(dw(i)*dw(j)*GT(i,j)+(0 if j<nB else sum(TT(g,j,a)*TG(g,i,a) for a in range(nM(g)))))) for g in range(2))
assert 0<lam(0) and lam(1)<0 and par(5)+lam(0)*8.35029<low(0)+8*mu-28*czero(0)+8*lam(0) and par(5)+lam(1)*12.22804<low(1)+8*mu-28*czero(1)+8*lam(1)
```

The certificate's arrays, by value or by size: bi: 5721 × 3; il: 2 × 183; iu: 2 × 183; bd: 2788; axis: 5721; kid: 5721 × 2; xn = [0, 1, 2, 3, 0, 1, 2, 3, 4, 5, 6, 7, 8, 0, 1, 2, 3, 0, 1, 2, 3, 0, 1, 2, 0, 1, 0, 1, 0, 0, 0, 0]; xe = [0, 0, 0, 0, 1, 1, 1, 1, 1, 1, 1, 1, 1, 2, 2, 2, 2, 3, 3, 3, 3, 4, 4, 4, 5, 5, 6, 6, 7, 8, 9, 10]; px: 420; py: 420; pz: 420; za: 66; zc: 66; ZZ: 420 × 420; yn = [[1402, 1020, 1020, 744, 1311, 1020, 1020, 744], [1402, 1020, 1020, 744, 1311, 1020, 1020, 744]]; ya: 2 × 8 × 1402 × 2; yb: 2 × 8 × 1402 × 2; yw: 2 × 8 × 1402 × 2; ys: 2 × 8 × 1402; yl: 2 × 8 × 1402; yo: 2 × 8 × 1402; yk: 2 × 8 × 91 × 91 × 2; yeps = [0.003, 0.003]; gb: 2 × 91 × 91; gi: 2 × 91 × 91; gn = [[632, 420, 420, 248], [846, 578, 578, 350]]; gu: 2 × 4 × 846 × 2; gw: 2 × 4 × 846 × 2; go: 2 × 2 × 4 × 846; gl: 2 × 2 × 4 × 846; gf: 2 × 2 × 4 × 846; gc: 2 × 4 × 846; dn = [[1402, 1020, 1020, 744, 1311, 1020, 1020, 744], [1402, 1020, 1020, 744, 1311, 1020, 1020, 744]]; da: 2 × 8 × 1402; db: 2 × 8 × 1402; dp: 2 × 2 × 91 × 91; cv: 2 × 2 × 91 × 91; pv: 2 × 2 × 91 × 91; qv = [[0.48925816629697577, 0.40585761453655345], [0.3635716847465188, 0.28272377090684253]]; hP: 2 × 91 × 91; h2: 2 × 91 × 91; nu = [0.03705117063372527, 0.01998837332044822]; low = [-61.05357299399881, -66.74437093184332]; lam = [1.2, -1.25]; czero = [0.005, 0.005]; gd: 1052346; yd: 3 × 10000002; kt: 7 × 48; kp: 7 × 48 × 3; nk = [48, 48, 30, 30, 41, 1, 27]; ex = [0.18, 0.42, 0.95, 2.1, 4.8, 11.5, 29.0, 80.0, 260.0, 1100.0, 7000.0]; te = [0, 1, 2, 1, 2, 3, 4, 0, 1, 2, 3, 4, 5, 6, 0, 1, 2, 3, 4, 5, 6, 7, 8, 9, 10, 0, 1, 2, 3, 4, 5, 6, 1, 2, 3, 4, 0, 1, 2]; hc: 39 × 2; tx: 39 × 2; ty: 39 × 2; ft: 156; fz: 156; fp: 156 × 2; bo = [0, 73, 107, 141]; nb = [73, 34, 34, 15]; ta: 8256; tb: 8256; pp: 156 × 156; np = [4010, 2991, 2991, 2250]; qa: 4 × 4011; qb: 4 × 4011; od: 3 × 4 × 43 × 73; no = [[43, 20, 20, 8], [43, 20, 20, 8], [14, 5, 5, 0]]; oc: 3 × 91; oi: 3 × 91; nM = [91, 91, 24]; nQ = [9347, 9347, 2262]; qo: 3 × 9347; qf: 3 × 9347; qc: 3 × 9347; qid: 3 × 91 × 156; sid: 24 × 24 × 24 × 24; sgn: 24 × 24 × 24 × 24; did: 194 × 194; cc: 701; ….

The calls to `show` printed:

```text
[4.184158354466241448359044e-7 +/- 9.10e-9]
[4.140443964249900026549949e-7 +/- 2.97e-8]
[-0.01607891374510660844614564 +/- 2.86e-29]
[-61.05357289399882821997228 +/- 1.86e-24]
[-66.74437083184333027221509 +/- 3.54e-24]
```

## Proof

Comments that start with `-->` or `/->` are Lean's own output: what is new in the first goal and its hypotheses before the next tactic, apart from very long entries. In them, … is a subterm that hasn't changed since that goal or hypothesis was last shown.

```lean
def Facts.fk (h : Facts) := h.1
def Facts.fpar (h : Facts) := h.2.1
def Facts.fR (h : Facts) := h.2.2.1
def Facts.fU (h : Facts) := h.2.2.2.1
def Facts.fL (h : Facts) := h.2.2.2.2.1
def Facts.fG (h : Facts) := h.2.2.2.2.2.1
def Facts.fpos (h : Facts) := h.2.2.2.2.2.2.1

-- Left out here: 32 repetitive declarations (f35, fpr, fbf, …, fone).
section
open MeasureTheory Numerics Finset Real
noncomputable section
section
variable {α : Type*} [MeasureSpace α] {f g : α → ℝ}
@[fun_prop] structure BI (f : α → ℝ) : Prop where
  m : Measurable f
  i : Integrable f
  b : ∃ C, ∀ x, ‖f x‖ ≤ C
lemma BI.mulb (hf : BI f) (m : Measurable g) (b : ∃ C, ∀ x, ‖g x‖ ≤ C) : BI fun x => f x * g x := by
  obtain ⟨C, h⟩ := b; obtain ⟨D, k⟩ := hf.b
  --> C : ℝ;  h : ∀ (x : α), ‖g x‖ ≤ C;  D : ℝ;  k : ∀ (x : α), ‖f x‖ ≤ D
  exact ⟨hf.m.mul m, hf.i.mul_bdd m.aestronglyMeasurable (.of_forall h), D*C, fun x => norm_mul_le_of_le (k x) (h x)⟩
@[fun_prop] lemma BI.mul (hf : BI f) (hg : BI g) : BI fun x => f x * g x := hf.mulb hg.m hg.b
@[fun_prop] lemma BI.mulc (hf : BI f) (c : ℝ) : BI fun x => f x * c := hf.mulb measurable_const ⟨_, fun _ => le_rfl⟩
@[fun_prop] lemma BI.cmul (hf : BI f) (c : ℝ) : BI fun x => c * f x := by simpa [mul_comm] using hf.mulc c
@[fun_prop] lemma BI.sq (hf : BI f) : BI fun x => f x ^ 2 := by simpa [pow_two] using hf.mul hf
@[fun_prop] lemma BI.add (hf : BI f) (hg : BI g) : BI fun x => f x + g x := by
  obtain ⟨C, h⟩ := hg.b; obtain ⟨D, k⟩ := hf.b
  --> C : ℝ;  h : ∀ (x : α), ‖g x‖ ≤ C;  D : ℝ;  k : ∀ (x : α), ‖f x‖ ≤ D
  exact ⟨hf.m.add hg.m, hf.i.add hg.i, D+C, fun x => norm_add_le_of_le (k x) (h x)⟩
@[fun_prop] lemma BI.sub (hf : BI f) (hg : BI g) : BI fun x => f x - g x := by
  simpa [sub_eq_add_neg] using hf.add (hg.cmul (-1))
variable (α) in
def BIs : Submodule ℝ (α → ℝ) where
  carrier := {f | BI f}
  zero_mem' := ⟨measurable_const, integrable_zero _ _ _, 0, by simp⟩
  add_mem' := BI.add
  smul_mem' c _ h := BI.cmul h c
lemma BI.lin {ι} {s : Finset ι} {f : ι → α → ℝ} (c : ι → ℝ) (h : ∀ i ∈ s, BI (f i)) : BI (∑ i ∈ s, c i • f i) :=
  (BIs α).sum_mem fun i hi => (h i hi).cmul _
@[fun_prop] lemma BI.sum {ι} (s : Finset ι) {f : ι → α → ℝ} (h : ∀ i, BI (f i)) : BI fun x => ∑ i ∈ s, f i x := by
  rw [← Finset.sum_fn]; /-> ⊢ BI (∑ c ∈ s, f c) -/ exact (BIs α).sum_mem fun i _ => h i
lemma BI.ind {s : Set α} (h : MeasurableSet s) (k : volume s ≠ ⊤) : BI (s.indicator fun _ => (1:ℝ)) :=
  ⟨measurable_const.indicator h, (integrable_indicator_iff h).2 (integrableOn_const k), _, fun x => norm_indicator_le_norm_self _ x⟩
end
macro "bint" : tactic => `(tactic| (intros; apply BI.i; fun_prop))
lemma bext {V} [AddCommGroup V] [Module ℝ V] (p : Submodule ℝ V) (b : V → V → ℝ) (s : ∀ f g, b f g = b g f)
    (a : ∀ f ∈ p, ∀ g ∈ p, ∀ h ∈ p, b (f+g) h = b f h + b g h) (m : ∀ (c:ℝ), ∀ f ∈ p, ∀ g, b (c • f) g = c * b f g) :
    ∃ B : V →ₗ[ℝ] V →ₗ[ℝ] ℝ, (∀ f g, B f g = B g f) ∧ ∀ f ∈ p, ∀ g ∈ p, B f g = b f g := by
  obtain ⟨r, h⟩ := p.subtype.exists_leftInverse_of_injective p.ker_subtype
  --> r : V →ₗ[ℝ] ↥p;  h : r ∘ₗ p.subtype = LinearMap.id
  have k : ∀ f ∈ p, (r f : V) = f := fun f hf => congrArg Subtype.val (LinearMap.congr_fun h ⟨f,hf⟩)
  have A : ∀ f g h, b (r (f+g)) (r h) = b (r f) (r h) + b (r g) (r h) := by intros; /-> f✝ g✝ h✝ : V  ⊢ b ↑(r (f✝ + g✝)) ↑(r h✝) = b ↑(r f✝) ↑(r h✝) + b ↑(r g✝) ↑(r h✝) -/ simp [a]
  have M : ∀ (c:ℝ) f h, b (r (c • f)) (r h) = c • b (r f) (r h) := by intros; /-> c✝ : ℝ;  f✝ h✝ : V  ⊢ b ↑(r (c✝ • f✝)) ↑(r h✝) = c✝ • b ↑(r f✝) ↑(r h✝) -/ simp [m]
  refine ⟨LinearMap.mk₂ ℝ (fun f g => b (r f) (r g)) A M (fun f g h => ?_) (fun c f g => ?_), fun f g => s _ _, fun f hf g hg => by simp [k, hf, hg]⟩
  --> f g h : V  ⊢ b ↑(r f) ↑(r (g + h)) = b ↑(r f) ↑(r g) + b ↑(r f) ↑(r h)
  · simp only [s (r f), A]
  --> c : ℝ;  f g : V  ⊢ b ↑(r f) ↑(r (c • g)) = c • b ↑(r f) ↑(r g)
  · simp only [s (r f), M]
section
variable {α : Type*} [NormedAddCommGroup α] [MeasureSpace α] [BorelSpace α] [SecondCountableTopology α] [SigmaFinite (volume : Measure α)] {f g : α → ℝ}
lemma exb {t : ℝ} (h : 0 ≤ t) (x : ℝ) : ‖exp (-t*x^2)‖ ≤ 1 := by
  simp; positivity
lemma kint (hf : BI f) (hg : BI g) {t : ℝ} (h : 0 ≤ t) : Integrable (fun p : α × α => f p.1 * g p.2 * exp (-t*‖p.1-p.2‖^2)) (volume.prod volume) :=
  (hf.i.mul_prod hg.i).mul_bdd (Continuous.aestronglyMeasurable (by fun_prop)) (.of_forall fun _ => exb h _)
variable (α) in
lemma Kex (t : ℝ) : ∃ B : (α → ℝ) →ₗ[ℝ] (α → ℝ) →ₗ[ℝ] ℝ, (∀ f g, B f g = B g f) ∧ ∀ f ∈ BIs α, ∀ g ∈ BIs α, B f g =
    if t < 0 then ∫ x, f x * g x else ∫ p : α × α, f p.1 * g p.2 * exp (-t*‖p.1-p.2‖^2) ∂(volume.prod volume) := by
  apply bext
  --> ⊢ ∀ (f g : α → ℝ), (if t < 0 then ∫ (x : α), f x * g x else …) = if t < 0 then ∫ (x : α), g x * f x else ∫ (p : α × α), g p.1 * f p.2 * rexp (-t * ‖p.1 - p.2‖ ^ 2) ∂volume.prod volume
  · intro f g; congr 1
    --> f g : α → ℝ  ⊢ ∫ (x : α), f x * g x = ∫ (x : α), g x * f x
    · simp [mul_comm]
    --> f g : α → ℝ
    --> ⊢ ∫ (p : α × α), f p.1 * g p.2 * rexp (-t * ‖p.1 - p.2‖ ^ 2) ∂volume.prod volume = ∫ (p : α × α), g p.1 * f p.2 * rexp (-t * ‖p.1 - p.2‖ ^ 2) ∂volume.prod volume
    · rw [← integral_prod_swap]; congr 1; ext p; /-> p : α × α  ⊢ f p.swap.1 * g p.swap.2 * rexp (-t * ‖p.swap.1 - p.swap.2‖ ^ 2) = g p.1 * f p.2 * rexp (-t * ‖p.1 - p.2‖ ^ 2) -/ simp [norm_sub_rev p.1, mul_comm]
  --> ⊢ ∀ f ∈ BIs α, ∀ g ∈ BIs α, ∀ h ∈ BIs α, (if t < 0 then ∫ (x : α), (f + g) x * h x else ∫ (p : α × α), (f + g) p.1 * h p.2 * rexp (-t * ‖p.1 - p.2‖ ^ 2) ∂volume.prod volume) = (if t < 0 then ∫ (x : α), f x * h x else ∫ (p : α × α), f p.1 * h p.2 * rexp (-t * ‖p.1 - p.2‖ ^ 2) ∂volume.prod volume) + if t < 0 then ∫ (x : α), g x * h x else ∫ (p : α × α), g p.1 * h p.2 * rexp (-t * ‖p.1 - p.2‖ ^ 2) ∂volume.prod volume
  · intro f hf g hg h hh; simp only [Pi.add_apply, add_mul]; split_ifs with k
    --> f : α → ℝ;  hf : f ∈ BIs α;  g : α → ℝ;  hg : g ∈ BIs α;  h : α → ℝ;  hh : h ∈ BIs α;  k : t < 0
    --> ⊢ ∫ (x : α), f x * h x + g x * h x = (∫ (x : α), f x * h x) + ∫ (x : α), g x * h x
    · exact integral_add (BI.mul hf hh).i (BI.mul hg hh).i
    --> f : α → ℝ;  hf : f ∈ BIs α;  g : α → ℝ;  hg : g ∈ BIs α;  h : α → ℝ;  hh : h ∈ BIs α;  k : ¬t < 0
    --> ⊢ ∫ (p : α × α), … + … ∂volume.prod volume = ∫ (p : α × α), f p.1 * h p.2 * rexp (-t * ‖p.1 - p.2‖ ^ 2) ∂volume.prod volume + ∫ (p : α × α), g p.1 * h p.2 * rexp (-t * ‖p.1 - p.2‖ ^ 2) ∂volume.prod volume
    · exact integral_add (kint hf hh (not_lt.1 k)) (kint hg hh (not_lt.1 k))
  --> ⊢ ∀ (c : ℝ), ∀ f ∈ BIs α, ∀ (g : α → ℝ), (if t < 0 then ∫ (x : α), (c • f) x * g x else ∫ (p : α × α), (c • f) p.1 * g p.2 * rexp (-t * ‖p.1 - p.2‖ ^ 2) ∂volume.prod volume) = c * …
  · intros; /-> f✝ : α → ℝ;  a✝ : f✝ ∈ BIs α;  g✝ : α → ℝ  ⊢ (if t < 0 then ∫ (x : α), (c✝ • f✝) x * g✝ x else ∫ (p : α × α), (c✝ • f✝) p.1 * g✝ p.2 * rexp (-t * ‖p.1 - p.2‖ ^ 2) ∂volume.prod volume) = c✝ * if t < 0 then ∫ (x : α), f✝ x * g✝ x else ∫ (p : α × α), f✝ p.1 * g✝ p.2 * rexp (-t * ‖p.1 - p.2‖ ^ 2) ∂volume.prod volume -/ simp [mul_assoc, integral_const_mul]
@[irreducible] def K (t : ℝ) : (α → ℝ) →ₗ[ℝ] (α → ℝ) →ₗ[ℝ] ℝ := (Kex α t).choose
lemma Ks (t : ℝ) (f g : α → ℝ) : K t f g = K t g f := by unfold K; /-> ⊢ (⋯.choose f) g = (⋯.choose g) f -/ exact (Kex α t).choose_spec.1 f g
lemma Kn {t : ℝ} (h : t < 0) (hf : BI f) (hg : BI g) : K t f g = ∫ x, f x * g x := by
  unfold K; /-> ⊢ (⋯.choose f) g = ∫ (x : α), f x * g x -/ rw [(Kex α t).choose_spec.2 f hf g hg, if_pos h]
lemma Ki (hf : BI f) (hg : BI g) : K (-1) f g = ∫ x, f x * g x := Kn (by simp) hf hg
lemma Kp' {t : ℝ} (h : 0 ≤ t) (hf : BI f) (hg : BI g) : K t f g = ∫ p : α × α, f p.1 * g p.2 * exp (-t*‖p.1-p.2‖^2) ∂(volume.prod volume) := by
  unfold K; /-> ⊢ (⋯.choose f) g = ∫ (p : α × α), f p.1 * g p.2 * rexp (-t * ‖p.1 - p.2‖ ^ 2) ∂volume.prod volume -/ rw [(Kex α t).choose_spec.2 f hf g hg, if_neg h.not_gt]
lemma Kp {t : ℝ} (h : 0 ≤ t) (hf : BI f) (hg : BI g) : K t f g = ∫ x, f x * ∫ y, g y * exp (-t*‖x-y‖^2) := by
  rw [Kp' h hf hg, integral_prod _ (kint hf hg h)]; /-> ⊢ ∫ (x : α) (y : α), f (x, y).1 * g (x, y).2 * rexp (-t * ‖(x, y).1 - (x, y).2‖ ^ 2) = … -/ simp only [mul_assoc, integral_const_mul]
end
def mg (n : ℕ) (a x : ℝ) : ℝ := x^n * exp (-a*x^2)
def sg (a c x : ℝ) : ℝ := exp (-a*(x-c)^2)
def ind (l u : ℝ) : ℝ → ℝ := (Set.Ioc l u).indicator fun _ => 1
variable {a b t : ℝ}
lemma mgB (n) (h : 0 < a) : BI (mg n a) := by
  refine ⟨by unfold mg; fun_prop, ?_, n.factorial * exp (1/(4*a)), fun x => ?_⟩
  --> ⊢ Integrable (mg n a) volume
  · unfold mg; /-> ⊢ Integrable (fun x => x ^ n * rexp (-a * x ^ 2)) volume -/ simpa using integrable_rpow_mul_exp_neg_mul_sq h (s := n) (by linarith [n.cast_nonneg (α := ℝ)])
  --> x : ℝ  ⊢ ‖mg n a x‖ ≤ ↑n.factorial * rexp (1 / (4 * a))
  have := Real.pow_div_factorial_le_exp _ (abs_nonneg x) n
  --> this : |x| ^ n / ↑n.factorial ≤ rexp |x|
  rw [div_le_iff₀' (by positivity)] at this
  --> this : |x| ^ n ≤ ↑n.factorial * rexp |x|
  simp only [mg, norm_eq_abs, abs_mul, abs_pow, abs_exp]
  --> ⊢ |x| ^ n * rexp (-a * x ^ 2) ≤ ↑n.factorial * rexp (1 / (4 * a))
  grw [this]; rw [mul_assoc, ← exp_add]; gcongr
  --> ⊢ |x| + -a * x ^ 2 ≤ 1 / (4 * a)
  rw [le_div_iff₀ (by positivity), ← sq_abs x]; /-> ⊢ (|x| + -a * |x| ^ 2) * (4 * a) ≤ 1 -/ nlinarith [sq_nonneg (2*a*|x|-1)]
lemma BI.sh {f : ℝ → ℝ} (h : BI f) (c : ℝ) : BI fun x => f (x-c) :=
  ⟨h.m.comp (by fun_prop), h.i.comp_sub_right c, h.b.imp fun _ k _ => k _⟩
lemma sgB (c) (h : 0 < a) : BI (sg a c) := by unfold sg; /-> ⊢ BI fun x => rexp (-a * (x - c) ^ 2) -/ simpa [mg] using (mgB 0 h).sh c
lemma indB (l u) : BI (ind l u) := BI.ind measurableSet_Ioc (by simp)
lemma mgD (n a x) : HasDerivAt (mg n a) (n * mg (n-1) a x - 2*a*mg (n+1) a x) x := by
  refine ((hasDerivAt_pow n x).mul ((hasDerivAt_pow 2 x).const_mul (-a)).exp).congr_deriv ?_
  simp [mg]; ring
lemma mgI (n) (h : 0 < a) : ∫ x, mg n a x = mom n a := by
  have B := fun n => mgB n h
  --> B : ∀ (n : ℕ), BI (mg n a)
  have k (n : ℕ) : n * (∫ x, mg (n-1) a x) - 2*a*∫ x, mg (n+1) a x = 0 := by
    rw [← integral_const_mul, ← integral_const_mul, ← integral_sub ((B _).cmul _).i ((B _).cmul _).i]
    --> ⊢ ∫ (a_1 : ℝ), ↑n * mg (n - 1) a a_1 - 2 * a * mg (n + 1) a a_1 = 0
    exact integral_eq_zero_of_hasDerivAt_of_integrable (mgD n a) (((B _).cmul _).sub ((B _).cmul _)).i (B n).i
  induction n using Nat.twoStepInduction with
  --> ⊢ ∫ (x : ℝ), mg 0 a x = mom 0 a
  | zero => rw [mom]; /-> ⊢ ∫ (x : ℝ), mg 0 a x = if 0 = 0 then √(π / a) else if 0 = 1 then 0 else (↑0 - 1) / (2 * a) * mom (0 - 2) a -/ simpa [mg] using integral_gaussian a
  --> ⊢ ∫ (x : ℝ), mg 1 a x = mom 1 a
  | one => rw [mom]; /-> ⊢ ∫ (x : ℝ), mg 1 a x = if 1 = 0 then √(π / a) else if 1 = 1 then 0 else (↑1 - 1) / (2 * a) * mom (1 - 2) a -/ simpa [h.ne'] using k 0
  --> i : ∫ (x : ℝ), mg n a x = mom n a;  a✝ : ∫ (x : ℝ), mg (n + 1) a x = mom (n + 1) a
  --> ⊢ ∫ (x : ℝ), mg (n + 2) a x = mom (n + 2) a
  | more n i _ => rw [mom]; have := k (n+1); simp [← i] at this ⊢; field_simp; /-> this : ((↑n + 1) * ∫ (x : ℝ), mg n a x) - 2 * a * ∫ (x : ℝ), mg (n + 1 + 1) a x = 0  ⊢ (∫ (x : ℝ), mg (n + 2) a x) * 2 * a = (↑n + 2 - 1) * ∫ (x : ℝ), mg n a x -/ linarith
lemma incD (n) (h : 0 < a) (x) : HasDerivAt (fun x => inc n a x) (mg n a x) x := by
  induction n using Nat.twoStepInduction with
  | zero =>
    --> ⊢ HasDerivAt (fun x => inc 0 a x) (mg 0 a x) x
    unfold inc; simp only [if_true, Numerics.erf]
    have := ((Continuous.integral_hasStrictDerivAt (f := fun t : ℝ => exp (-t^2)) (by fun_prop) 0 (√a*x)).hasDerivAt.comp x ((hasDerivAt_id x).const_mul √a))
    --> this : HasDerivAt ((fun u => ∫ (x : ℝ) in 0..u, rexp (-x ^ 2)) ∘ HMul.hMul √a) (rexp (-(√a * x) ^ 2) * (√a * 1)) x
    refine ((this.const_mul _).const_mul _).congr_deriv ?_
    --> ⊢ √π / 2 / √a * (2 / √π * (rexp (-(√a * x) ^ 2) * (√a * 1))) = mg 0 a x
    simp [mg, mul_pow, h.le]; /-> ⊢ √π / 2 / √a * (2 / √π * (rexp (-(a * x ^ 2)) * √a)) = rexp (-(a * x ^ 2)) -/ field_simp
  | one =>
    --> ⊢ HasDerivAt (fun x => inc 1 a x) (mg 1 a x) x
    unfold inc; simp only [one_ne_zero, if_true, if_false]
    --> ⊢ HasDerivAt (fun x => -rexp (-a * x ^ 2) / (2 * a)) (mg 1 a x) x
    refine (((hasDerivAt_pow 2 x).const_mul (-a)).exp.neg.div_const _).congr_deriv ?_
    --> ⊢ -(rexp (-a * x ^ 2) * (-a * (↑2 * x ^ (2 - 1)))) / (2 * a) = mg 1 a x
    simp [mg]; /-> ⊢ rexp (-(a * x ^ 2)) * (a * (2 * x)) / (2 * a) = x * rexp (-(a * x ^ 2)) -/ field_simp
  | more n i _ =>
    --> i : HasDerivAt (fun x => inc n a x) (mg n a x) x
    --> a✝ : HasDerivAt (fun x => inc (n + 1) a x) (mg (n + 1) a x) x
    --> ⊢ HasDerivAt (fun x => inc (n + 2) a x) (mg (n + 2) a x) x
    unfold inc; simp only [show n+2 ≠ 0 by omega, show n+2 ≠ 1 by omega, if_false]
    --> ⊢ HasDerivAt (fun x => ((↑(n + 2) - 1) * inc (n + 2 - 2) a x - x ^ (n + 2 - 1) * rexp (-a * x ^ 2)) / (2 * a)) (mg (n + 2) a x) x
    refine (((i.const_mul _).sub (mgD (n+1) a x)).div_const _).congr_deriv ?_
    --> ⊢ ((↑(n + 2) - 1) * mg n a x - (↑(n + 1) * mg (n + 1 - 1) a x - 2 * a * mg (n + 1 + 1) a x)) / (2 * a) = mg (n + 2) a x
    simp [mg]; field_simp; /-> ⊢ (↑n + 2 - 1) * x ^ n - (x ^ n * (↑n + 1) - 2 * a * x ^ (n + 1 + 1)) = 2 * a * x ^ (n + 1 + 1) -/ ring
lemma mgM (m n a b x) : mg m a x * mg n b x = mg (m+n) (a+b) x := by
  simp only [mg, neg_add, add_mul, exp_add]; ring
lemma sgM (h : 0 < a+b) (c d x) : sg a c x * sg b d x = pf a c b d * sg (a+b) (pm a c b d) x := by
  simp only [sg, pf, pm, ← exp_add]; congr 1; field_simp; ring
lemma sgI (c) (h : 0 < a) : ∫ x, sg a c x = √(π/a) := by
  rw [← integral_gaussian]; /-> ⊢ ∫ (x : ℝ), sg a c x = ∫ (x : ℝ), rexp (-a * x ^ 2) -/ exact integral_sub_right_eq_self (fun x => exp (-a*x^2)) c
lemma momO (n a) (h : n % 2 = 1) : mom n a = 0 := by
  induction n using Nat.twoStepInduction with
  --> h : 0 % 2 = 1  ⊢ mom 0 a = 0
  | zero => omega
  --> h : 1 % 2 = 1  ⊢ mom 1 a = 0
  | one => rw [mom]; /-> ⊢ (if 1 = 0 then √(π / a) else if 1 = 1 then 0 else (↑1 - 1) / (2 * a) * mom (1 - 2) a) = 0 -/ simp
  --> i : n % 2 = 1 → mom n a = 0;  a✝ : (n + 1) % 2 = 1 → mom (n + 1) a = 0;  h : (n + 2) % 2 = 1
  --> ⊢ mom (n + 2) a = 0
  | more n i _ => rw [mom]; /-> ⊢ (if n + 2 = 0 then √(π / a) else if n + 2 = 1 then 0 else (↑(n + 2) - 1) / (2 * a) * mom (n + 2 - 2) a) = 0 -/ simp [i (by omega)]
lemma mgC (n) (h : 0 < b) (ht : 0 ≤ t) (x : ℝ) : ∫ y, mg n b y * exp (-t*‖x-y‖^2) =
    ∑ k ∈ range (n+1), n.choose k * (t/(b+t))^k * mom (n-k) (b+t) * mg k (b*t/(b+t)) x := by
  have p : 0 < b+t := by positivity
  simp only [← mgI _ p, ← integral_const_mul, ← integral_mul_const]
  --> ⊢ … = ∑ x_1 ∈ range (n + 1), ∫ (a : ℝ), ↑(n.choose x_1) * (t / (b + t)) ^ x_1 * mg (n - x_1) (b + t) a * mg x_1 (b * t / (b + t)) x
  rw [← integral_finset_sum _ fun k _ => (((mgB _ p).cmul _).mulc _).i, ← integral_add_left_eq_self _ (t/(b+t)*x)]
  --> ⊢ ∫ (x_1 : ℝ), mg n b (t / (b + t) * x + x_1) * rexp (-t * ‖x - (t / (b + t) * x + x_1)‖ ^ 2) ∂volume = ∫ (a : ℝ), ∑ i ∈ range (n + 1), ↑(n.choose i) * (t / (b + t)) ^ i * mg (n - i) (b + t) a * mg i (b * t / (b + t)) x
  congr 1; ext y
  --> y : ℝ
  --> ⊢ mg n b (t / (b + t) * x + y) * rexp (-t * ‖x - (t / (b + t) * x + y)‖ ^ 2) = ∑ i ∈ range (n + 1), ↑(n.choose i) * (t / (b + t)) ^ i * mg (n - i) (b + t) y * mg i (b * t / (b + t)) x
  have : exp (-b*(t/(b+t)*x+y)^2) * exp (-t*(x-(t/(b+t)*x+y))^2) = exp (-(b+t)*y^2) * exp (-(b*t/(b+t))*x^2) := by
    simp only [← exp_add]; congr 1; field_simp; /-> ⊢ -(b * (t * x + (b + t) * y) ^ 2) + -(t * ((b + t) * x - (t * x + (b + t) * y)) ^ 2) = (b + t) * (-((b + t) ^ 2 * y ^ 2) + -(b * t * x ^ 2)) -/ ring
  simp only [mg, norm_eq_abs, sq_abs]; rw [mul_assoc, this, add_pow, sum_mul]
  --> ⊢ ∑ i ∈ range (n + 1), (t / (b + t) * x) ^ i * y ^ (n - i) * ↑(n.choose i) * (rexp (-(b + t) * y ^ 2) * rexp (-(b * t / (b + t)) * x ^ 2)) = ∑ i ∈ range (n + 1), ↑(n.choose i) * (t / (b + t)) ^ i * (y ^ (n - i) * rexp (-(b + t) * y ^ 2)) * (x ^ i * rexp (-(b * t / (b + t)) * x ^ 2))
  refine sum_congr rfl fun k _ => ?_; rw [mul_pow]; /-> k : ℕ;  x✝ : k ∈ range (n + 1)  ⊢ (t / (b + t)) ^ k * x ^ k * y ^ (n - k) * ↑(n.choose k) * … = ↑(n.choose k) * (t / (b + t)) ^ k * (y ^ (n - k) * rexp (-(b + t) * y ^ 2)) * (x ^ k * rexp (-(b * t / (b + t)) * x ^ 2)) -/ ring
lemma sgC (d) (h : 0 < b) (ht : 0 ≤ t) (x : ℝ) : ∫ y, sg b d y * exp (-t*‖x-y‖^2) = sg (b*t/(b+t)) d x * √(π/(b+t)) := by
  have p : 0 < b+t := by positivity
  have this (y : ℝ) : exp (-t*‖x-y‖^2) = sg t x y := by rw [norm_sub_rev]; /-> ⊢ rexp (-t * ‖y - x‖ ^ 2) = sg t x y -/ simp [sg]
  simp only [this, sgM p, integral_const_mul, sgI _ p]; simp only [sg, pf]; congr 2; /-> ⊢ -(b * t / (b + t)) * (d - x) ^ 2 = -(b * t / (b + t)) * (x - d) ^ 2 -/ ring
lemma Kmm (t m n) (ha : 0 < a) (hb : 0 < b) : K t (mg m a) (mg n b) = kmm t m a n b := by
  unfold kmm; rcases lt_or_ge t 0 with h | h
  --> h : t < 0
  --> ⊢ ((K t) (mg m a)) (mg n b) = if (m + n) % 2 = 1 then 0 else if t < 0 then mom (m + n) (a + b) else ∑ k ∈ range (n + 1), if (n - k) % 2 = 1 then 0 else ↑(n.choose k) * (t / (b + t)) ^ k * mom (n - k) (b + t) * mom (m + k) (a + b * t / (b + t))
  · simp only [Kn h (mgB m ha) (mgB n hb), mgM, mgI _ (add_pos ha hb), if_pos h]; split_ifs with k; /-> k : (m + n) % 2 = 1  ⊢ mom (m + n) (a + b) = 0 -/ exacts [momO _ _ k, rfl]
  --> h : 0 ≤ t
  --> ⊢ ((K t) (mg m a)) (mg n b) = if (m + n) % 2 = 1 then 0 else if t < 0 then mom (m + n) (a + b) else ∑ k ∈ range (n + 1), if (n - k) % 2 = 1 then 0 else ↑(n.choose k) * (t / (b + t)) ^ k * mom (n - k) (b + t) * mom (m + k) (a + b * t / (b + t))
  have p : 0 < a+b*t/(b+t) := by positivity
  simp only [Kp h (mgB m ha) (mgB n hb), mgC n hb h, mul_sum, mul_left_comm (mg m a _), mgM, if_neg h.not_gt]
  --> ⊢ ∫ (x : ℝ), ∑ x_1 ∈ range (n + 1), ↑(n.choose x_1) * (t / (b + t)) ^ x_1 * mom (n - x_1) (b + t) * mg (m + x_1) (a + b * t / (b + t)) x = if (m + n) % 2 = 1 then 0 else …
  rw [integral_finset_sum _ fun k _ => ((mgB _ p).cmul _).i]; simp only [integral_const_mul, mgI _ p]
  --> ⊢ ∑ x ∈ range (n + 1), ↑(n.choose x) * (t / (b + t)) ^ x * mom (n - x) (b + t) * mom (m + x) (a + b * t / (b + t)) = …
  split_ifs with o
  --> o : (m + n) % 2 = 1
  --> ⊢ ∑ x ∈ range (n + 1), ↑(n.choose x) * (t / (b + t)) ^ x * mom (n - x) (b + t) * mom (m + x) (a + b * t / (b + t)) = 0
  · refine sum_eq_zero fun k hk => ?_
    --> k : ℕ;  hk : k ∈ range (n + 1)
    --> ⊢ ↑(n.choose k) * (t / (b + t)) ^ k * mom (n - k) (b + t) * mom (m + k) (a + b * t / (b + t)) = 0
    rw [mem_range] at hk
    --> hk : k < n + 1
    obtain q | q : (n-k)%2=1 ∨ (m+k)%2=1 := by omega
    all_goals simp [momO _ _ q]
  --> o : ¬(m + n) % 2 = 1
  --> ⊢ ∑ x ∈ range (n + 1), ↑(n.choose x) * (t / (b + t)) ^ x * mom (n - x) (b + t) * mom (m + x) (a + b * t / (b + t)) = ∑ k ∈ range (n + 1), if (n - k) % 2 = 1 then 0 else ↑(n.choose k) * (t / (b + t)) ^ k * mom (n - k) (b + t) * mom (m + k) (a + b * t / (b + t))
  · refine sum_congr rfl fun k _ => ?_; split_ifs with q; simp [momO _ _ q]; /-> k : ℕ;  x✝ : k ∈ range (n + 1);  q : ¬(n - k) % 2 = 1  ⊢ … = ↑(n.choose k) * (t / (b + t)) ^ k * mom (n - k) (b + t) * mom (m + k) (a + b * t / (b + t)) -/ rfl
lemma Kss (t c d) (ha : 0 < a) (hb : 0 < b) : K t (sg a c) (sg b d) = kss t a c b d := by
  unfold kss; split_ifs with h
  --> h : t < 0  ⊢ ((K t) (sg a c)) (sg b d) = √(π / (a + b)) * rexp (-(a * b / (a + b)) * (c - d) ^ 2)
  · simp only [Kn h (sgB c ha) (sgB d hb), sgM (add_pos ha hb), integral_const_mul, sgI _ (add_pos ha hb), pf]; /-> ⊢ … * √(π / (a + b)) = √(π / (a + b)) * rexp (-(a * b / (a + b)) * (c - d) ^ 2) -/ ring
  --> h : ¬t < 0
  --> ⊢ ((K t) (sg a c)) (sg b d) = π / √(a * b + (a + b) * t) * rexp (-(a * b * t / (a * b + (a + b) * t)) * (c - d) ^ 2)
  rw [not_lt] at h
  --> h : 0 ≤ t
  have p : 0 < a+b*t/(b+t) := by positivity
  simp only [Kp h (sgB c ha) (sgB d hb), sgC d hb h, ← mul_assoc, sgM p, integral_mul_const, integral_const_mul, sgI _ p]
  --> ⊢ pf a c (b * t / (b + t)) d * √(π / (a + b * t / (b + t))) * √(π / (b + t)) = …
  rw [mul_assoc, mul_comm, pf]; congr 1
  --> ⊢ √(π / (a + b * t / (b + t))) * √(π / (b + t)) = π / √(a * b + (a + b) * t)
  · rw [← sq_eq_sq₀ (by positivity) (by positivity), mul_pow, div_pow, sq_sqrt, sq_sqrt, sq_sqrt]
    --> ⊢ π / (a + b * t / (b + t)) * (π / (b + t)) = π ^ 2 / (a * b + (a + b) * t)
    · field_simp; /-> ⊢ a * b + t * (a + b) = a * (b + t) + b * t -/ ring
    --> ⊢ 0 ≤ a * b + (a + b) * t
    all_goals positivity
  --> ⊢ rexp (-(a * (b * t / (b + t)) / (a + b * t / (b + t))) * (c - d) ^ 2) = …
  · congr 3; field_simp; /-> ⊢ t * (a * b + t * (a + b)) = t * (a * (b + t) + b * t) -/ ring
lemma indI {l u : ℝ} (h : l ≤ u) {F f : ℝ → ℝ} (D : ∀ x, HasDerivAt F (f x) x) (c : Continuous f) : ∫ x, ind l u x * f x = F u - F l := by
  rw [← intervalIntegral.integral_eq_sub_of_hasDerivAt (fun x _ => D x) (c.intervalIntegrable _ _), intervalIntegral.integral_of_le h, ← integral_indicator measurableSet_Ioc]
  --> ⊢ ∫ (x : ℝ), ind l u x * f x = ∫ (x : ℝ), (Set.Ioc l u).indicator f x ∂volume
  simp [ind, Set.indicator]
@[fun_prop] lemma mgc (n a) : Continuous (mg n a) := by unfold mg; fun_prop
lemma Kim (t n) {l u : ℝ} (o : l ≤ u) (hb : 0 < b) (z : t ≠ 0) : K t (ind l u) (mg n b) = kim t l u n b := by
  unfold kim; split_ifs with h
  --> h : t < 0  ⊢ ((K t) (ind l u)) (mg n b) = inc n b u - inc n b l
  · rw [Kn h (indB _ _) (mgB _ hb), indI o (incD n hb) (mgc _ _)]
  --> h : ¬t < 0
  --> ⊢ ((K t) (ind l u)) (mg n b) = ∑ k ∈ range (n + 1), if (n - k) % 2 = 1 then 0 else ↑(n.choose k) * (t / (b + t)) ^ k * mom (n - k) (b + t) * (inc k (b * t / (b + t)) u - inc k (b * t / (b + t)) l)
  rw [not_lt] at h
  --> h : 0 ≤ t
  have p : 0 < b*t/(b+t) := by positivity
  simp only [Kp h (indB _ _) (mgB _ hb), mgC n hb h]
  --> ⊢ ∫ (x : ℝ), ind l u x * ∑ k ∈ range (n + 1), … * mg k (b * t / (b + t)) x = ∑ k ∈ range (n + 1), if (n - k) % 2 = 1 then 0 else ↑(n.choose k) * (t / (b + t)) ^ k * mom (n - k) (b + t) * …
  rw [indI o (fun x => HasDerivAt.fun_sum fun k _ => (incD k p x).const_mul _) (by fun_prop), ← sum_sub_distrib]
  --> ⊢ ∑ x ∈ range (n + 1), (↑(n.choose x) * (t / (b + t)) ^ x * mom (n - x) (b + t) * inc x (b * t / (b + t)) u - ↑(n.choose x) * (t / (b + t)) ^ x * mom (n - x) (b + t) * inc x (b * t / (b + t)) l) = …
  refine sum_congr rfl fun k _ => ?_; split_ifs with q; simp [momO _ _ q]; /-> k : ℕ;  x✝ : k ∈ range (n + 1);  q : ¬(n - k) % 2 = 1  ⊢ … * inc k (b * t / (b + t)) u - ↑(n.choose k) * (t / (b + t)) ^ k * mom (n - k) (b + t) * inc k (b * t / (b + t)) l = ↑(n.choose k) * (t / (b + t)) ^ k * mom (n - k) (b + t) * … -/ ring
lemma indS {l u : ℝ} (o : l ≤ u) (hb : 0 < b) (c) : ∫ x, ind l u x * sg b c x = inc 0 b (u-c) - inc 0 b (l-c) := by
  rw [← indI o (fun x => (incD 0 hb (x-c)).comp_sub_const x c) (by fun_prop)]; /-> ⊢ ∫ (x : ℝ), ind l u x * sg b c x = ∫ (x : ℝ), ind l u x * mg 0 b (x - c) -/ simp [mg, sg]
lemma Kis (t c) {l u : ℝ} (o : l ≤ u) (hb : 0 < b) (z : t ≠ 0) : K t (ind l u) (sg b c) = kim t (l-c) (u-c) 0 b := by
  unfold kim; split_ifs with h
  --> h : t < 0  ⊢ ((K t) (ind l u)) (sg b c) = inc 0 b (u - c) - inc 0 b (l - c)
  · rw [Kn h (indB _ _) (sgB _ hb), indS o hb]
  --> h : ¬t < 0
  --> ⊢ ((K t) (ind l u)) (sg b c) = ∑ k ∈ range (0 + 1), if (0 - k) % 2 = 1 then 0 else ↑(Nat.choose 0 k) * (t / (b + t)) ^ k * mom (0 - k) (b + t) * (inc k (b * t / (b + t)) (u - c) - inc k (b * t / (b + t)) (l - c))
  rw [not_lt] at h
  --> h : 0 ≤ t
  have p : 0 < b*t/(b+t) := by positivity
  simp only [Kp h (indB _ _) (sgB _ hb), sgC c hb h, ← mul_assoc, integral_mul_const, indS o p, zero_add, sum_range_one]
  --> ⊢ (inc 0 (b * t / (b + t)) (u - c) - inc 0 (b * t / (b + t)) (l - c)) * √(π / (b + t)) = if (0 - 0) % 2 = 1 then 0 else ↑(Nat.choose 0 0) * (t / (b + t)) ^ 0 * mom (0 - 0) (b + t) * (inc 0 (b * t / (b + t)) (u - c) - inc 0 (b * t / (b + t)) (l - c))
  rw [mom]; /-> ⊢ … = if (0 - 0) % 2 = 1 then 0 else (… * if 0 - 0 = 0 then √(π / (b + t)) else if 0 - 0 = 1 then 0 else (↑(0 - 0) - 1) / (2 * (b + t)) * mom (0 - 0 - 2) (b + t)) * … -/ simp [mul_comm]
lemma Kii (t) {l u p q : ℝ} (o : l ≤ u) (o' : p ≤ q) (z : t ≠ 0) : K t (ind l u) (ind p q) = kii t l u p q := by
  unfold kii; split_ifs with h
  --> h : t < 0  ⊢ ((K t) (ind l u)) (ind p q) = max (min u q - max l p) 0
  · rw [Kn h (indB _ _) (indB _ _)]; simp only [ind, ← Set.inter_indicator_mul, Set.Ioc_inter_Ioc]
    --> ⊢ ∫ (x : ℝ), (Set.Ioc (max l p) (min u q)).indicator (fun j => 1 * 1) x = max (min u q - max l p) 0
    rw [integral_indicator measurableSet_Ioc]; /-> ⊢ ∫ (x : ℝ) in Set.Ioc (max l p) (min u q), 1 * 1 = max (min u q - max l p) 0 -/ simp
  --> h : ¬t < 0
  --> ⊢ ((K t) (ind l u)) (ind p q) = inc2 t (q - l) - inc2 t (p - l) - inc2 t (q - u) + inc2 t (p - u)
  rw [not_lt] at h
  --> h : 0 ≤ t
  have ht : 0 < t := by positivity
  have this (x y : ℝ) : exp (-t*‖x-y‖^2) = sg t x y := by rw [norm_sub_rev]; simp [sg]
  simp only [Kp h (indB _ _) (indB _ _), this, indS o' ht]
  --> ⊢ ∫ (x : ℝ), ind l u x * (inc 0 t (q - x) - inc 0 t (p - x)) = …
  have D (x) : HasDerivAt (inc2 t) (inc 0 t x) x :=
    (((hasDerivAt_id x).mul (incD 0 ht x)).sub (incD 1 ht x)).congr_deriv (by simp [mg])
  have c : Continuous (inc 0 t) := continuous_iff_continuousAt.2 fun x => (incD 0 ht x).continuousAt
  rw [indI o (F := fun x => inc2 t (p-x) - inc2 t (q-x)) (fun x => (((D _).comp_const_sub p x).sub ((D _).comp_const_sub q x)).congr_deriv (by ring)) (by fun_prop)]; /-> ⊢ inc2 t (p - u) - inc2 t (q - u) - (inc2 t (p - l) - inc2 t (q - l)) = … -/ ring
def e3 : Space ≃ᵐ ℝ × ℝ × ℝ := (MeasurableEquiv.toLp 2 (Fin 3 → ℝ)).symm.trans
  ((MeasurableEquiv.piFinSuccAbove (fun _ => ℝ) 0).trans ((MeasurableEquiv.refl ℝ).prodCongr MeasurableEquiv.finTwoArrow))
lemma e3m : MeasurePreserving e3 :=
  (((MeasurePreserving.id volume).prod (volume_preserving_finTwoArrow ℝ)).comp (volume_preserving_piFinSuccAbove (fun _ : Fin 3 => ℝ) 0)).comp (PiLp.volume_preserving_ofLp (Fin 3))
lemma int3 (F : ℝ × ℝ × ℝ → ℝ) : ∫ x : Space, F (x 0, x 1, x 2) = ∫ p, F p := e3m.integral_comp' F
def t3 (f g h : ℝ → ℝ) (x : Space) : ℝ := f (x 0) * (g (x 1) * h (x 2))
lemma t3I (f g h) : ∫ x, t3 f g h x = (∫ x, f x) * (∫ x, g x) * ∫ x, h x := by
  rw [mul_assoc, ← integral_prod_mul, ← integral_prod_mul]; /-> ⊢ ∫ (x : Space), t3 f g h x = ∫ (z : ℝ × ℝ × ℝ), f z.1 * (g z.2.1 * h z.2.2) ∂volume.prod (volume.prod volume) -/ exact int3 fun p => f p.1 * (g p.2.1 * h p.2.2)
lemma t3B {f g h} (a : BI f) (b : BI g) (c : BI h) : BI (t3 f g h) := by
  obtain ⟨a1,a2,_,a3⟩ := a; obtain ⟨b1,b2,_,b3⟩ := b; obtain ⟨c1,c2,_,c3⟩ := c
  --> a1 : Measurable f;  a2 : Integrable f volume;  w✝² : ℝ;  a3 : ∀ (x : ℝ), ‖f x‖ ≤ w✝²
  --> b1 : Measurable g;  b2 : Integrable g volume;  w✝¹ : ℝ;  b3 : ∀ (x : ℝ), ‖g x‖ ≤ w✝¹
  --> c1 : Measurable h;  c2 : Integrable h volume;  w✝ : ℝ;  c3 : ∀ (x : ℝ), ‖h x‖ ≤ w✝
  exact ⟨by unfold t3; fun_prop, e3m.integrable_comp_of_integrable (a2.mul_prod (b2.mul_prod c2)), _, fun x => norm_mul_le_of_le (a3 _) (norm_mul_le_of_le (b3 _) (c3 _))⟩
lemma n3 (x : Space) : ‖x‖^2 = x 0^2 + x 1^2 + x 2^2 := by simp [EuclideanSpace.norm_sq_eq, Fin.sum_univ_three]
lemma K3 (t) {f g h f' g' h'} (a : BI f) (b : BI g) (c : BI h) (a' : BI f') (b' : BI g') (c' : BI h') :
    K t (t3 f g h) (t3 f' g' h') = K t f f' * K t g g' * K t h h' := by
  have A := t3B a b c; have B := t3B a' b' c'
  --> A : BI (t3 f g h);  B : BI (t3 f' g' h')
  rcases lt_or_ge t 0 with k | k
  --> k : t < 0
  · rw [Kn k A B, Kn k a a', Kn k b b', Kn k c c', ← t3I]; congr 1; ext x; simp only [t3]; /-> x : Space  ⊢ f (x.ofLp 0) * (g (x.ofLp 1) * h (x.ofLp 2)) * (f' (x.ofLp 0) * (g' (x.ofLp 1) * h' (x.ofLp 2))) = f (x.ofLp 0) * f' (x.ofLp 0) * (g (x.ofLp 1) * g' (x.ofLp 1) * (h (x.ofLp 2) * h' (x.ofLp 2))) -/ ring
  --> k : 0 ≤ t
  rw [Kp k A B, Kp k a a', Kp k b b', Kp k c c', ← t3I]; congr 1; ext x
  --> x : Space
  --> ⊢ t3 f g h x * ∫ (y : Space), t3 f' g' h' y * rexp (-t * ‖x - y‖ ^ 2) = t3 (fun x => f x * ∫ (y : ℝ), f' y * rexp (-t * ‖x - y‖ ^ 2)) (fun x => g x * ∫ (y : ℝ), g' y * rexp (-t * ‖x - y‖ ^ 2)) (fun x => h x * ∫ (y : ℝ), h' y * rexp (-t * ‖x - y‖ ^ 2)) x
  have this (y) : t3 f' g' h' y * exp (-t*‖x-y‖^2) = t3 (fun y => f' y * exp (-t*‖x 0-y‖^2)) (fun y => g' y * exp (-t*‖x 1-y‖^2)) (fun y => h' y * exp (-t*‖x 2-y‖^2)) y := by
    simp [t3, n3, mul_add, exp_add]; /-> ⊢ f' (y.ofLp 0) * (g' (y.ofLp 1) * h' (y.ofLp 2)) * (rexp (-(t * (x.ofLp 0 - y.ofLp 0) ^ 2)) * rexp (-(t * (x.ofLp 1 - y.ofLp 1) ^ 2)) * rexp (-(t * (x.ofLp 2 - y.ofLp 2) ^ 2))) = f' (y.ofLp 0) * rexp (-(t * (x.ofLp 0 - y.ofLp 0) ^ 2)) * (g' (y.ofLp 1) * rexp (-(t * (x.ofLp 1 - y.ofLp 1) ^ 2)) * (h' (y.ofLp 2) * rexp (-(t * (x.ofLp 2 - y.ofLp 2) ^ 2)))) -/ ring
  simp only [this, t3I]; simp only [t3]; /-> ⊢ f (x.ofLp 0) * (g (x.ofLp 1) * h (x.ofLp 2)) * (((∫ (y : ℝ), f' y * rexp (-t * ‖x.ofLp 0 - y‖ ^ 2)) * ∫ (y : ℝ), g' y * rexp (-t * ‖x.ofLp 1 - y‖ ^ 2)) * ∫ (y : ℝ), h' y * rexp (-t * ‖x.ofLp 2 - y‖ ^ 2)) = (f (x.ofLp 0) * ∫ (y : ℝ), f' y * rexp (-t * ‖x.ofLp 0 - y‖ ^ 2)) * ((g (x.ofLp 1) * ∫ (y : ℝ), g' y * rexp (-t * ‖x.ofLp 1 - y‖ ^ 2)) * (h (x.ofLp 2) * ∫ (y : ℝ), h' y * rexp (-t * ‖x.ofLp 2 - y‖ ^ 2))) -/ ring
def ee (k : Fin 3) : Space := EuclideanSpace.single k 1
def dd (k : Fin 3) (f : Space → ℝ) (x : Space) : ℝ := fderiv ℝ f x (ee k)
structure H1 (f : Space → ℝ) : Prop where
  c : ContDiff ℝ (⊤:ℕ∞) f
  b : BI f
  d : ∀ k, BI (dd k f)
lemma H1.df {f} (h : H1 f) : Differentiable ℝ f := h.c.differentiable (by simp)
lemma dda {f g} (a : H1 f) (b : H1 g) (k) : dd k (f+g) = dd k f + dd k g := by
  ext x; /-> x : Space  ⊢ dd k (f + g) x = (dd k f + dd k g) x -/ simp [dd, fderiv_add (a.df x) (b.df x)]
lemma dds {f} (a : H1 f) (c : ℝ) (k) : dd k (c • f) = c • dd k f := by
  ext x; /-> x : Space  ⊢ dd k (c • f) x = (c • dd k f) x -/ simp [dd, fderiv_const_smul (a.df x)]
def H1s : Submodule ℝ (Space → ℝ) where
  carrier := {f | H1 f}
  zero_mem' := ⟨contDiff_const, (BIs _).zero_mem, fun k => by
    --> ⊢ BI (dd k 0)
    have : dd k 0 = 0 := by ext; /-> x✝ : Space  ⊢ dd k 0 x✝ = 0 x✝ -/ simp [dd]
    rw [this]; /-> ⊢ BI 0 -/ exact (BIs _).zero_mem⟩
  add_mem' a b := ⟨a.c.add b.c, a.b.add b.b, fun k => by rw [dda a b]; /-> ⊢ BI (dd k a✝ + dd k b✝) -/ exact (a.d k).add (b.d k)⟩
  smul_mem' c _ a := ⟨a.c.const_smul c, a.b.cmul c, fun k => by rw [dds a]; /-> ⊢ BI (c • dd k x✝) -/ exact (a.d k).cmul c⟩
lemma H1.lin {ι} {s : Finset ι} {f : ι → Space → ℝ} (c : ι → ℝ) (h : ∀ i ∈ s, H1 (f i)) : H1 (∑ i ∈ s, c i • f i) :=
  H1s.sum_mem fun i hi => H1s.smul_mem _ (h i hi)
def Tex := bext H1s (fun f g => ∑ k, K (-1) (dd k f) (dd k g)) (fun f g => sum_congr rfl fun _ _ => Ks _ _ _)
  (fun f a g b h _ => by simp [dda a b, sum_add_distrib]) (fun c f a g => by simp [dds a, mul_sum])
@[irreducible] def TK := Tex.choose
lemma TKs (f g) : TK f g = TK g f := by unfold TK; /-> ⊢ (Tex.choose f) g = (Tex.choose g) f -/ exact Tex.choose_spec.1 f g
lemma TKe {f g} (a : H1 f) (b : H1 g) : TK f g = ∑ k, K (-1) (dd k f) (dd k g) := by unfold TK; /-> ⊢ (Tex.choose f) g = ∑ k, ((K (-1)) (dd k f)) (dd k g) -/ exact Tex.choose_spec.2 f a g b
lemma TKi {f} (a : H1 f) : TK f f = ∫ x, ∑ k, dd k f x ^ 2 := by
  rw [TKe a a, integral_finset_sum _ fun k _ => (a.d k).sq.i]; /-> ⊢ ∑ k, ((K (-1)) (dd k f)) (dd k f) = ∑ i, ∫ (a : Space), dd i f a ^ 2 -/ simp only [Ki (a.d _) (a.d _), pow_two]
structure G1d (f f' : ℝ → ℝ) : Prop where
  c : ContDiff ℝ (⊤:ℕ∞) f
  b : BI f
  d : BI f'
  h : ∀ x, HasDerivAt f (f' x) x
lemma t3D {f g h f' g' h'} (a : G1d f f') (b : G1d g g') (c : G1d h h') : dd 0 (t3 f g h) = t3 f' g h ∧ dd 1 (t3 f g h) = t3 f g' h ∧ dd 2 (t3 f g h) = t3 f g h' := by
  have P (k : Fin 3) (x : Space) := (EuclideanSpace.proj k : Space →L[ℝ] ℝ).hasFDerivAt (x := x)
  --> P : ∀ (k : Fin 3) (x : Space), HasFDerivAt (⇑(EuclideanSpace.proj k)) (EuclideanSpace.proj k) x
  refine ⟨?_,?_,?_⟩ <;> ext x
  --> x : Space  ⊢ dd 0 (t3 f g h) x = t3 f' g h x
  all_goals
    have : HasFDerivAt (t3 f g h) _ x := ((a.h _).comp_hasFDerivAt x (P 0 x)).mul (((b.h _).comp_hasFDerivAt x (P 1 x)).mul ((c.h _).comp_hasFDerivAt x (P 2 x)))
    rw [dd, this.fderiv]; simp [ee, t3, -mul_eq_mul_left_iff] <;> ring
lemma t3H {f g h f' g' h'} (a : G1d f f') (b : G1d g g') (c : G1d h h') : H1 (t3 f g h) := by
  obtain ⟨x,y,z⟩ := t3D a b c
  --> x : dd 0 (t3 f g h) = t3 f' g h;  y : dd 1 (t3 f g h) = t3 f g' h;  z : dd 2 (t3 f g h) = t3 f g h'
  refine ⟨by have := a.c; have := b.c; have := c.c; unfold t3; fun_prop, t3B a.b b.b c.b, fun k => ?_⟩
  --> k : Fin 3  ⊢ BI (dd k (t3 f g h))
  match k with
  --> ⊢ BI (dd 0 (t3 f g h))
  | 0 => rw [x]; /-> ⊢ BI (t3 f' g h) -/ exact t3B a.d b.b c.b
  --> ⊢ BI (dd 1 (t3 f g h))
  | 1 => rw [y]; /-> ⊢ BI (t3 f g' h) -/ exact t3B a.b b.d c.b
  --> ⊢ BI (dd 2 (t3 f g h))
  | 2 => rw [z]; /-> ⊢ BI (t3 f g h') -/ exact t3B a.b b.b c.d
def mg' (n : ℕ) (a : ℝ) := (n:ℝ) • mg (n-1) a - (2*a) • mg (n+1) a
def sg' (a c x : ℝ) := -2*a*mg 1 a (x-c)
lemma mgG (n) (h : 0 < a) : G1d (mg n a) (mg' n a) := ⟨by unfold mg; fun_prop, mgB n h, ((mgB _ h).cmul _).sub ((mgB _ h).cmul _), mgD n a⟩
lemma sgG (c) (h : 0 < a) : G1d (sg a c) (sg' a c) := ⟨by unfold sg; fun_prop, sgB c h, ((mgB _ h).sh c).cmul _, fun x => by
  --> ⊢ HasDerivAt (sg a c) (sg' a c x) x
  unfold sg; /-> ⊢ HasDerivAt (fun x => rexp (-a * (x - c) ^ 2)) (sg' a c x) x -/ simpa [mg, sg'] using (mgD 0 a (x-c)).comp_sub_const x c⟩
lemma Dmm (m n) (ha : 0 < a) (hb : 0 < b) : K (-1) (mg' m a) (mg' n b) = dmm m a n b := by
  simp [mg', Ki (mgB _ ha) (mgB _ hb), mgM, mgI _ (add_pos ha hb), dmm]; /-> ⊢ ↑m * (↑n * mom (m - 1 + (n - 1)) (a + b) - 2 * b * mom (m - 1 + (n + 1)) (a + b)) - 2 * a * (↑n * mom (m + 1 + (n - 1)) (a + b) - 2 * b * mom (m + 1 + (n + 1)) (a + b)) = ↑m * ↑n * mom (m - 1 + (n - 1)) (a + b) - 2 * b * ↑m * mom (m - 1 + (n + 1)) (a + b) - 2 * a * ↑n * mom (m + 1 + (n - 1)) (a + b) + 4 * a * b * mom (m + 1 + (n + 1)) (a + b) -/ ring
lemma Dss (c d) (ha : 0 < a) (hb : 0 < b) : K (-1) (sg' a c) (sg' b d) = dss a c b d := by
  have p := add_pos ha hb
  --> p : 0 < a + b
  rw [Ki (sgG c ha).d (sgG d hb).d, ← integral_add_right_eq_self _ (pm a c b d)]
  --> ⊢ ∫ (x : ℝ), sg' a c (x + pm a c b d) * sg' b d (x + pm a c b d) ∂volume = dss a c b d
  have this (x) : sg' a c (x+pm a c b d) * sg' b d (x+pm a c b d) = 4*a*b*pf a c b d*(mg 2 (a+b) x + (pm a c b d-c)*(pm a c b d-d)*mg 0 (a+b) x + (2*pm a c b d-c-d)*mg 1 (a+b) x) := by
    have := sgM p c d (x+pm a c b d)
    --> this : sg a c (x + pm a c b d) * sg b d (x + pm a c b d) = pf a c b d * sg (a + b) (pm a c b d) (x + pm a c b d)
    simp only [sg, sg', mg, add_sub_cancel_right] at this ⊢
    --> this : rexp (-a * (x + pm a c b d - c) ^ 2) * rexp (-b * (x + pm a c b d - d) ^ 2) = pf a c b d * rexp (-(a + b) * x ^ 2)
    --> ⊢ -2 * a * ((x + pm a c b d - c) ^ 1 * rexp (-a * (x + pm a c b d - c) ^ 2)) * (-2 * b * ((x + pm a c b d - d) ^ 1 * rexp (-b * (x + pm a c b d - d) ^ 2))) = 4 * a * b * pf a c b d * (x ^ 2 * rexp (-(a + b) * x ^ 2) + (pm a c b d - c) * (pm a c b d - d) * (x ^ 0 * rexp (-(a + b) * x ^ 2)) + (2 * pm a c b d - c - d) * (x ^ 1 * rexp (-(a + b) * x ^ 2)))
    linear_combination 4*a*b*(x+pm a c b d-c)*(x+pm a c b d-d)*this
  simp only [this, integral_const_mul]
  --> ⊢ 4 * a * b * pf a c b d * ∫ (a_1 : ℝ), mg 2 (a + b) a_1 + (pm a c b d - c) * (pm a c b d - d) * mg 0 (a + b) a_1 + (2 * pm a c b d - c - d) * mg 1 (a + b) a_1 ∂volume = dss a c b d
  have := mgB 0 p; have := mgB 1 p; have := mgB 2 p
  --> this✝¹ : BI (mg 0 (a + b));  this✝ : BI (mg 1 (a + b));  this : BI (mg 2 (a + b))
  rw [integral_add (by bint) (by bint), integral_add (by bint) (by bint)]
  --> ⊢ 4 * a * b * pf a c b d * (∫ (a_1 : ℝ), mg 2 (a + b) a_1 ∂volume + ∫ (a_1 : ℝ), … ∂volume + ∫ (a_1 : ℝ), … ∂volume) = dss a c b d
  simp [integral_const_mul, mgI _ p, momO 1, dss]
end
end
section
open MeasureTheory Numerics Finset Real
noncomputable section
set_option maxHeartbeats 1000000
set_option maxRecDepth 10000
open FourierTransform
def FT (f : Space → ℝ) : Space → ℂ := 𝓕 fun x => (f x : ℂ)
variable {f g : Space → ℝ}
lemma FTc (h : BI f) : Continuous (FT f) :=
  VectorFourier.fourierIntegral_continuous Real.continuous_fourierChar continuous_inner h.i.ofReal
lemma BI.l2 (h : BI f) : MemLp (fun x => (f x : ℂ)) 2 volume :=
  ((memLp_two_iff_integrable_sq h.i.1).2 h.sq.i).ofReal
lemma FTae (h : BI f) : (𝓕 h.l2.toLp : Lp ℂ 2 (volume : Measure Space)) =ᵐ[volume] FT f := by
  apply ae_eq_of_integral_contDiff_smul_eq ((Lp.memLp _).locallyIntegrable (by simp)) (FTc h).locallyIntegrable
  --> ⊢ ∀ (g : Space → ℝ), ContDiff ℝ (↑⊤) g → HasCompactSupport g → ∫ (x : Space), g x • … x ∂volume = ∫ (x : Space), g x • FT f x ∂volume
  intro g a b
  --> g : Space → ℝ;  a : ContDiff ℝ (↑⊤) g;  b : HasCompactSupport g
  let s : SchwartzMap Space ℂ := (b.comp_left (g := Complex.ofRealCLM) rfl).toSchwartzMap (Complex.ofRealCLM.contDiff.comp a)
  have := congrArg (fun T => T s) (Lp.fourier_toTemperedDistribution_eq h.l2.toLp)
  --> this : (𝓕 (Lp.toTemperedDistribution (MemLp.toLp (fun x => ↑(f x)) ⋯))) s = (Lp.toTemperedDistribution (𝓕 (MemLp.toLp (fun x => ↑(f x)) ⋯))) s
  simp only [TemperedDistribution.fourier_apply, Lp.toTemperedDistribution_apply] at this
  --> this : ∫ (x : Space), (𝓕 s) x • ↑↑(MemLp.toLp (fun x => ↑(f x)) ⋯) x = ∫ (x : Space), s x • ↑↑… x
  have k := VectorFourier.integral_fourierIntegral_smul_eq_flip (L := innerₗ Space) (μ := volume) (ν := volume) (g := fun x => (f x : ℂ)) Real.continuous_fourierChar continuous_inner s.integrable h.i.ofReal
  --> k : ∫ (ξ : Space), VectorFourier.fourierIntegral 𝐞 volume (innerₗ Space) (⇑s) ξ • ↑(f ξ) = ∫ (x : Space), s x • VectorFourier.fourierIntegral 𝐞 volume (innerₗ Space).flip (fun x => ↑(f x)) x
  rw [flip_innerₗ] at k
  --> k : … = ∫ (x : Space), s x • VectorFourier.fourierIntegral 𝐞 volume (innerₗ Space) (fun x => ↑(f x)) x
  simp only [Complex.real_smul]
  --> ⊢ ∫ (x : Space), ↑(g x) * … ∂volume = ∫ (x : Space), ↑(g x) * FT f x ∂volume
  refine this.symm.trans (Eq.trans (integral_congr_ae ?_) k)
  --> ⊢ (fun x => (𝓕 s) x • ↑↑(MemLp.toLp (fun x => ↑(f x)) ⋯) x) =ᵐ[volume] fun a => VectorFourier.fourierIntegral 𝐞 volume (innerₗ Space) (⇑s) a • ↑(f a)
  filter_upwards [h.l2.coeFn_toLp] with x hx
  --> x : Space;  hx : ↑↑(MemLp.toLp (fun x => ↑(f x)) ⋯) x = ↑(f x)
  --> ⊢ … = VectorFourier.fourierIntegral 𝐞 volume (innerₗ Space) (⇑s) x • ↑(f x)
  rw [hx]; /-> ⊢ (𝓕 s) x • ↑(f x) = VectorFourier.fourierIntegral 𝐞 volume (innerₗ Space) (⇑s) x • ↑(f x) -/ rfl
lemma planch (a : BI f) (b : BI g) : Integrable (fun p => (inner ℂ (FT f p) (FT g p)).re) ∧ ∫ p, (inner ℂ (FT f p) (FT g p)).re = K (-1) f g := by
  have e := (FTae a).comp₂ (inner ℂ) (FTae b)
  --> e : (fun x => inner ℂ (↑↑(𝓕 (MemLp.toLp (fun x => ↑(f x)) ⋯)) x) (↑↑(𝓕 (MemLp.toLp (fun x => ↑(g x)) ⋯)) x)) =ᵐ[volume] fun x => inner ℂ (FT f x) (FT g x)
  have i := (L2.integrable_inner _ _).congr e
  --> i : Integrable (fun x => inner ℂ (FT f x) (FT g x)) volume
  refine ⟨i.re, (integral_re i).trans ?_⟩
  --> ⊢ RCLike.re (∫ (x : Space), inner ℂ (FT f x) (FT g x)) = ((K (-1)) f) g
  rw [← integral_congr_ae e, ← L2.inner_def, Lp.inner_fourier_eq, L2.inner_def, ← integral_re (L2.integrable_inner _ _), Ki a b]
  --> ⊢ ∫ (x : Space), RCLike.re (inner ℂ (↑↑(MemLp.toLp (fun x => ↑(f x)) ⋯) x) (↑↑(MemLp.toLp (fun x => ↑(g x)) ⋯) x)) = ∫ (x : Space), f x * g x
  apply integral_congr_ae
  --> ⊢ (fun a_1 => RCLike.re (inner ℂ (↑↑(MemLp.toLp (fun x => ↑(f x)) ⋯) a_1) (↑↑(MemLp.toLp (fun x => ↑(g x)) ⋯) a_1))) =ᵐ[volume] fun a => f a * g a
  filter_upwards [a.l2.coeFn_toLp, b.l2.coeFn_toLp] with x h k
  --> x : Space;  h : ↑↑(MemLp.toLp (fun x => ↑(f x)) ⋯) x = ↑(f x)
  --> k : ↑↑(MemLp.toLp (fun x => ↑(g x)) ⋯) x = ↑(g x)
  --> ⊢ RCLike.re (inner ℂ (↑↑(MemLp.toLp (fun x => ↑(f x)) ⋯) x) (↑↑(MemLp.toLp (fun x => ↑(g x)) ⋯) x)) = f x * g x
  simp [h, k, mul_comm]
lemma planch2 (a : BI f) : Integrable (fun p => ‖FT f p‖^2) ∧ ∫ p, ‖FT f p‖^2 = K (-1) f f := by
  have this (z : ℂ) : (inner ℂ z z).re = ‖z‖^2 := inner_self_eq_norm_sq (𝕜 := ℂ) z
  simpa only [this] using planch a a
lemma FTe (f p) : FT f p = ∫ x, Complex.exp (((-2*π*inner ℝ p x : ℝ) : ℂ) * Complex.I) * f x := by
  simp only [FT, Real.fourier_eq', real_inner_comm p, smul_eq_mul]
lemma FTd (a : H1 f) (k p) : FT (dd k f) p = (2*π*p k : ℝ) * Complex.I * FT f p := by
  let e (x : Space) := Complex.exp (((-2*π*inner ℝ p x : ℝ) : ℂ) * Complex.I)
  have De (x) : HasFDerivAt e _ x := ((Complex.ofRealCLM.hasFDerivAt.comp x (((innerSL ℝ p).hasFDerivAt).const_mul (-2*π))).mul_const Complex.I).cexp
  --> De : ∀ (x : Space), HasFDerivAt e (Complex.exp ((⇑Complex.ofRealCLM ∘ fun y => -2 * π * ((innerSL ℝ) p) y) x * Complex.I) • Complex.I • Complex.ofRealCLM ∘SL ((-2 * π) • (innerSL ℝ) p)) x
  have Df (x) : HasFDerivAt (fun x => (f x : ℂ)) _ x := Complex.ofRealCLM.hasFDerivAt.comp x (a.df x).hasFDerivAt
  --> Df : ∀ (x : Space), HasFDerivAt (fun x => ↑(f x)) (Complex.ofRealCLM ∘SL fderiv ℝ f x) x
  have I {g : Space → ℝ} (h : BI g) : Integrable fun x => e x * g x :=
    Integrable.bdd_mul (c := 1) h.i.ofReal (Continuous.aestronglyMeasurable (by fun_prop)) (.of_forall fun x => (Complex.norm_exp_ofReal_mul_I _).le)
  have h1 (x) : fderiv ℝ e x (ee k) * f x = -((2*π*p k : ℝ) * Complex.I) * (e x * f x) := by
    rw [(De x).fderiv]; simp [e, ee, EuclideanSpace.inner_single_right]; /-> ⊢ Complex.exp (-(2 * ↑π * ↑(inner ℝ p x) * Complex.I)) * (Complex.I * (2 * ↑π * ↑(p.ofLp k))) * ↑(f x) = 2 * ↑π * ↑(p.ofLp k) * Complex.I * (Complex.exp (-(2 * ↑π * ↑(inner ℝ p x) * Complex.I)) * ↑(f x)) -/ ring
  have h2 (x) : fderiv ℝ (fun x => (f x : ℂ)) x (ee k) = dd k f x := by rw [(Df x).fderiv]; /-> ⊢ (Complex.ofRealCLM ∘SL fderiv ℝ f x) (ee k) = ↑(dd k f x) -/ rfl
  have := integral_mul_fderiv_eq_neg_fderiv_mul_of_integrable (μ := volume) (f := e) (g := fun x => (f x : ℂ)) (v := ee k)
  --> this : Integrable (fun x => (fderiv ℝ e x) (ee k) * ↑(f x)) volume → Integrable (fun x => e x * (fderiv ℝ (fun x => ↑(f x)) x) (ee k)) volume → Integrable (fun x => e x * ↑(f x)) volume → (∀ x ∈ tsupport fun x => ↑(f x), DifferentiableAt ℝ e x) → (∀ x ∈ tsupport e, DifferentiableAt ℝ (fun x => ↑(f x)) x) → ∫ (x : Space), e x * (fderiv ℝ (fun x => ↑(f x)) x) (ee k) = -∫ (x : Space), (fderiv ℝ e x) (ee k) * ↑(f x)
  simp only [h1, h2] at this
  --> this : Integrable (fun x => -(↑(2 * π * p.ofLp k) * Complex.I) * (e x * ↑(f x))) volume → Integrable (fun x => e x * ↑(dd k f x)) volume → … → … → … → ∫ (x : Space), e x * ↑(dd k f x) = -∫ (x : Space), -(↑(2 * π * p.ofLp k) * Complex.I) * (e x * ↑(f x))
  rw [FTe, FTe]
  --> ⊢ ∫ (x : Space), Complex.exp (↑(-2 * π * inner ℝ p x) * Complex.I) * ↑(dd k f x) = ↑(2 * π * p.ofLp k) * Complex.I * ∫ (x : Space), Complex.exp (↑(-2 * π * inner ℝ p x) * Complex.I) * ↑(f x)
  refine (this ((I a.b).const_mul _) (I (a.d k)) (I a.b) (fun x _ => (De x).differentiableAt) (fun x _ => (Df x).differentiableAt)).trans ?_
  --> ⊢ -∫ (x : Space), -(↑(2 * π * p.ofLp k) * Complex.I) * (e x * ↑(f x)) = …
  rw [integral_const_mul, neg_mul, neg_neg]
lemma FTg (a : BI f) {s : ℝ} (h : 0 < s) : ∫ p, ‖FT f p‖^2 * exp (-s*(π*‖p‖)^2) = K (1/s) f f / √(π*s)^3 := by
  let F (p : Space) (z : Space × Space) : ℂ := (exp (-(s*π^2)*‖p‖^2) * (f z.1 * f z.2) : ℝ) * Complex.exp ((-2*π*inner ℝ (z.1-z.2) p : ℝ) * Complex.I)
  have P : 0 < ((s*π^2 : ℝ) : ℂ).re := by rw [Complex.ofReal_re]; /-> ⊢ 0 < s * π ^ 2 -/ positivity
  have G : Integrable fun p : Space => exp (-(s*π^2)*‖p‖^2) := by
    have b := sgB 0 (a := s*π^2) (by positivity)
    --> b : BI (sg (s * π ^ 2) 0)
    refine (t3B b b b).i.congr (.of_forall fun x => ?_)
    --> x : Space
    --> ⊢ t3 (sg (s * π ^ 2) 0) (sg (s * π ^ 2) 0) (sg (s * π ^ 2) 0) x = (fun p => rexp (-(s * π ^ 2) * ‖p‖ ^ 2)) x
    simp [t3, sg, n3, mul_add, exp_add, mul_assoc]
  have I : Integrable (Function.uncurry F) (volume.prod (volume.prod volume)) :=
    Integrable.mul_bdd (c := 1) (G.mul_prod (a.i.mul_prod a.i)).ofReal (Continuous.aestronglyMeasurable (by fun_prop)) (.of_forall fun x => (Complex.norm_exp_ofReal_mul_I _).le)
  rw [Kp' (by positivity) a a, ← integral_div]
  --> ⊢ … = ∫ (a : Space × Space), f a.1 * f a.2 * rexp (-(1 / s) * ‖a.1 - a.2‖ ^ 2) / √(π * s) ^ 3 ∂volume.prod volume
  apply Complex.ofReal_injective
  --> ⊢ ↑(∫ (p : Space), …) = ↑(∫ (a : Space × Space), … ∂volume.prod volume)
  rw [← integral_complex_ofReal, ← integral_complex_ofReal]
  --> ⊢ ∫ (x : Space), ↑(‖FT f x‖ ^ 2 * rexp (-s * (π * ‖x‖) ^ 2)) = ∫ (x : Space × Space), ↑(f x.1 * f x.2 * rexp (-(1 / s) * ‖x.1 - x.2‖ ^ 2) / √(π * s) ^ 3) ∂volume.prod volume
  refine Eq.trans ?_ ((integral_integral_swap I).trans ?_)
  --> ⊢ … = ∫ (x : Space), ∫ (y : Space × Space), F x y ∂volume.prod volume
  · congr 1; ext p
    --> p : Space
    --> ⊢ ↑(‖FT f p‖ ^ 2 * rexp (-s * (π * ‖p‖) ^ 2)) = ∫ (y : Space × Space), F p y ∂volume.prod volume
    rw [Complex.ofReal_mul, Complex.ofReal_pow, ← Complex.mul_conj', FTe, ← integral_conj, ← integral_prod_mul, ← integral_mul_const]
    --> ⊢ ∫ (a : Space × Space), Complex.exp (↑(-2 * π * inner ℝ p a.1) * Complex.I) * ↑(f a.1) * (starRingEnd ℂ) (Complex.exp (↑(-2 * π * inner ℝ p a.2) * Complex.I) * ↑(f a.2)) * ↑(rexp (-s * (π * ‖p‖) ^ 2)) ∂volume.prod volume = …
    congr 1; ext z
    --> z : Space × Space
    --> ⊢ Complex.exp (↑(-2 * π * inner ℝ p z.1) * Complex.I) * ↑(f z.1) * (starRingEnd ℂ) (Complex.exp (↑(-2 * π * inner ℝ p z.2) * Complex.I) * ↑(f z.2)) * ↑(rexp (-s * (π * ‖p‖) ^ 2)) = F p z
    simp only [F, map_mul, ← Complex.exp_conj, Complex.conj_ofReal, Complex.conj_I, real_inner_comm p, inner_sub_right]
    --> ⊢ … * (Complex.exp (↑(-2 * π * inner ℝ p z.2) * -Complex.I) * ↑(f z.2)) * ↑(rexp (-s * (π * ‖p‖) ^ 2)) = ↑(rexp (-(s * π ^ 2) * ‖p‖ ^ 2) * (f z.1 * f z.2)) * Complex.exp (↑(-2 * π * (inner ℝ p z.1 - inner ℝ p z.2)) * Complex.I)
    push_cast; simp only [mul_sub, sub_mul, Complex.exp_sub, mul_neg, neg_mul, Complex.exp_neg, mul_pow, mul_assoc]; /-> ⊢ (Complex.exp (2 * (↑π * (↑(inner ℝ p z.1) * Complex.I))))⁻¹ * (↑(f z.1) * ((Complex.exp (2 * (↑π * (↑(inner ℝ p z.2) * Complex.I))))⁻¹⁻¹ * (↑(f z.2) * (Complex.exp (↑s * (↑π ^ 2 * ↑‖p‖ ^ 2)))⁻¹))) = (Complex.exp (↑s * (↑π ^ 2 * ↑‖p‖ ^ 2)))⁻¹ * (↑(f z.1) * (↑(f z.2) * ((Complex.exp (2 * (↑π * (↑(inner ℝ p z.1) * Complex.I))))⁻¹ / (Complex.exp (2 * (↑π * (↑(inner ℝ p z.2) * Complex.I))))⁻¹))) -/ field_simp
  --> ⊢ ∫ (y : Space × Space), ∫ (x : Space), F x y ∂volume.prod volume = …
  · congr 1; ext z
    --> z : Space × Space
    --> ⊢ ∫ (x : Space), F x z = ↑(f z.1 * f z.2 * rexp (-(1 / s) * ‖z.1 - z.2‖ ^ 2) / √(π * s) ^ 3)
    have this (p) : F p z = (f z.1 * f z.2) * Complex.exp (-((s*π^2:ℝ):ℂ)*‖p‖^2 + (-2*π*Complex.I) * (inner ℝ (z.1-z.2) p : ℝ)) := by
      simp only [F, Complex.exp_add]; push_cast; /-> ⊢ Complex.exp (-(↑s * ↑π ^ 2) * ↑‖p‖ ^ 2) * (↑(f z.1) * ↑(f z.2)) * Complex.exp (-2 * ↑π * ↑(inner ℝ (z.1 - z.2) p) * Complex.I) = ↑(f z.1) * ↑(f z.2) * (Complex.exp (-(↑s * ↑π ^ 2) * ↑‖p‖ ^ 2) * Complex.exp (-2 * ↑π * Complex.I * ↑(inner ℝ (z.1 - z.2) p))) -/ ring_nf
    simp only [this]
    --> ⊢ ∫ (x : Space), ↑(f z.1) * ↑(f z.2) * Complex.exp (-↑(s * π ^ 2) * ↑‖x‖ ^ 2 + -2 * ↑π * Complex.I * ↑(inner ℝ (z.1 - z.2) x)) = …
    rw [integral_const_mul, GaussianFourier.integral_cexp_neg_mul_sq_norm_add P]
    --> ⊢ ↑(f z.1) * ↑(f z.2) * ((↑π / ↑(s * π ^ 2)) ^ (↑(Module.finrank ℝ Space) / 2) * Complex.exp ((-2 * ↑π * Complex.I) ^ 2 * ↑‖z.1 - z.2‖ ^ 2 / (4 * ↑(s * π ^ 2)))) = …
    have q : ((π:ℂ)/((s*π^2:ℝ):ℂ))^(Module.finrank ℝ Space / 2 : ℂ) = ((√(π*s)^3)⁻¹ : ℝ) := by
      rw [sqrt_eq_rpow, ← rpow_natCast _ 3, ← rpow_mul (by positivity), ← inv_rpow (by positivity), Complex.ofReal_cpow (by positivity)]
      --> ⊢ (↑π / ↑(s * π ^ 2)) ^ (↑(Module.finrank ℝ Space) / 2) = ↑(π * s)⁻¹ ^ ↑(1 / 2 * ↑3)
      congr 1
      --> ⊢ ↑π / ↑(s * π ^ 2) = ↑(π * s)⁻¹
      · norm_cast; /-> ⊢ π / (s * π ^ 2) = (π * s)⁻¹ -/ field_simp
      --> ⊢ ↑(Module.finrank ℝ Space) / 2 = ↑(1 / 2 * ↑3)
      · simp; /-> ⊢ 3 / 2 = 2⁻¹ * 3 -/ ring
    have s0 : (s:ℂ) ≠ 0 := by simp [h.ne']
    have p0 : (π:ℂ) ≠ 0 := by simp
    have r : (-2*π*Complex.I)^2*(‖z.1-z.2‖:ℂ)^2/(4*((s*π^2:ℝ):ℂ)) = -(1/s)*‖z.1-z.2‖^2 := by
      simp only [mul_pow, Complex.I_sq]; push_cast; field_simp; /-> ⊢ -(2 ^ 2 * ↑‖z.1 - z.2‖ ^ 2) = -(↑‖z.1 - z.2‖ ^ 2 * 4) -/ ring
    rw [q, r]; push_cast; /-> ⊢ ↑(f z.1) * ↑(f z.2) * ((↑√(π * s) ^ 3)⁻¹ * Complex.exp (-(1 / ↑s) * ↑‖z.1 - z.2‖ ^ 2)) = ↑(f z.1) * ↑(f z.2) * Complex.exp (-(1 / ↑s) * ↑‖z.1 - z.2‖ ^ 2) / ↑√(π * s) ^ 3 -/ ring
def GK : (Space → ℝ) →ₗ[ℝ] (Space → ℝ) →ₗ[ℝ] ℝ := ∑ t ∈ range nG, gq t • K (gt t)
def BK : (Space → ℝ) →ₗ[ℝ] (Space → ℝ) →ₗ[ℝ] ℝ := aa • TK + bb • K (-1)
def HI {α} [MeasureSpace α] (f : α → ℝ) (v : ℝ) := Integrable f ∧ ∫ x, f x = v
section
variable {α} [MeasureSpace α] {f g : α → ℝ} {u v : ℝ}
lemma HI.add (a : HI f u) (b : HI g v) : HI (fun x => f x + g x) (u+v) := ⟨a.1.add b.1, by rw [integral_add a.1 b.1, a.2, b.2]⟩
lemma HI.sub (a : HI f u) (b : HI g v) : HI (fun x => f x - g x) (u-v) := ⟨a.1.sub b.1, by rw [integral_sub a.1 b.1, a.2, b.2]⟩
lemma HI.cmul (a : HI f u) (c : ℝ) : HI (fun x => c * f x) (c*u) := ⟨a.1.const_mul c, by rw [integral_const_mul, a.2]⟩
lemma HI.sum {ι} (s : Finset ι) {f : ι → α → ℝ} {u : ι → ℝ} (a : ∀ i ∈ s, HI (f i) (u i)) : HI (fun x => ∑ i ∈ s, f i x) (∑ i ∈ s, u i) := …  -- left out, as it's much like another proof
lemma HI.ale (a : HI f u) (b : HI g v) (h : ∀ᵐ x, f x ≤ g x) : u ≤ v := a.2 ▸ b.2 ▸ integral_mono_ae a.1 b.1 h
lemma HI.le (a : HI f u) (b : HI g v) (h : ∀ x, f x ≤ g x) : u ≤ v := a.ale b (.of_forall h)
lemma HI.cg (a : HI f u) (h : ∀ x, f x = g x) (k : u = v) : HI g v := funext h ▸ k ▸ a
lemma BI.hi (a : BI f) : HI f (∫ x, f x) := ⟨a.i, rfl⟩
end
lemma Green (H : Facts) (hG : ∀ u ≥ 0, 1 ≤ (4*aa*u+bb)*gs 6 u) (a : BI f) (b : H1 g) : 2 * K (-1) f g ≤ BK g g + GK f f := by
  have T : ∀ t ∈ range nG, HI (fun p => kc 6 t * exp (-kt 6 t*(π*‖p‖)^2) * ‖FT f p‖^2) (gq t * K (gt t) f f) := by
    obtain ⟨_,k0,k1⟩ := H.fk 6 (by simp)
    --> left✝ : 0 < nk 6;  k0 : kt 6 0 = 0;  k1 : ∀ k < nk 6 - 1, 0 < kt 6 (k + 1)
    rintro (_|t) ht
    --> ht : 0 ∈ range nG
    --> ⊢ HI (fun p => kc 6 0 * rexp (-kt 6 0 * (π * ‖p‖) ^ 2) * ‖FT f p‖ ^ 2) (gq 0 * ((K (gt 0)) f) f)
    · simpa [gq, gt, k0] using HI.cmul (planch2 a) (kc 6 0)
    --> t : ℕ;  ht : t + 1 ∈ range nG
    --> ⊢ HI (fun p => kc 6 (t + 1) * rexp (-kt 6 (t + 1) * (π * ‖p‖) ^ 2) * ‖FT f p‖ ^ 2) (gq (t + 1) * ((K (gt (t + 1))) f) f)
    have p := k1 t (by simp [nG] at ht; /-> ht : t + 1 < nk 6  ⊢ t < nk 6 - 1 -/ omega)
    --> p : 0 < kt 6 (t + 1)
    refine (HI.cmul ⟨(planch2 a).1.mul_bdd (Continuous.aestronglyMeasurable (by fun_prop)) (.of_forall fun x => exb p.le (π*‖x‖)), FTg a p⟩ (kc 6 (t+1))).cg (fun x => by ring) ?_
    --> ⊢ kc 6 (t + 1) * (((K (1 / kt 6 (t + 1))) f) f / √(π * kt 6 (t + 1)) ^ 3) = gq (t + 1) * ((K (gt (t + 1))) f) f
    simp only [gq, gt, Nat.add_one_ne_zero, if_false]; /-> ⊢ … = kc 6 (t + 1) / √(π * kt 6 (t + 1)) ^ 3 * ((K (1 / kt 6 (t + 1))) f) f -/ ring
  simp only [BK, GK, LinearMap.add_apply, LinearMap.smul_apply, LinearMap.sum_apply, smul_eq_mul, TKe b b]
  --> ⊢ 2 * ((K (-1)) f) g ≤ aa * ∑ k, ((K (-1)) (dd k g)) (dd k g) + bb * ((K (-1)) g) g + ∑ x ∈ range nG, gq x * ((K (gt x)) f) f
  refine (HI.cmul (planch a b.b) 2).le ((((HI.sum _ fun k _ => planch2 (b.d k)).cmul aa).add (HI.cmul (planch2 b.b) bb)).add (HI.sum _ T)) fun p => ?_
  --> p : Space
  --> ⊢ 2 * (inner ℂ (FT f p) (FT g p)).re ≤ aa * ∑ i, ‖FT (dd i g) p‖ ^ 2 + bb * ‖FT g p‖ ^ 2 + ∑ i ∈ range nG, kc 6 i * rexp (-kt 6 i * (π * ‖p‖) ^ 2) * ‖FT f p‖ ^ 2
  have e : ∑ k, ‖FT (dd k g) p‖^2 = 4*(π*‖p‖)^2*‖FT g p‖^2 := by
    simp [FTd b, mul_pow, n3, Fin.sum_univ_three]; /-> ⊢ 2 ^ 2 * π ^ 2 * p.ofLp 0 ^ 2 * ‖FT g p‖ ^ 2 + 2 ^ 2 * π ^ 2 * p.ofLp 1 ^ 2 * ‖FT g p‖ ^ 2 + 2 ^ 2 * π ^ 2 * p.ofLp 2 ^ 2 * ‖FT g p‖ ^ 2 = 4 * (π ^ 2 * (p.ofLp 0 ^ 2 + p.ofLp 1 ^ 2 + p.ofLp 2 ^ 2)) * ‖FT g p‖ ^ 2 -/ ring
  rw [e, ← sum_mul]; change _ ≤ _ + gs 6 _ * _
  --> ⊢ 2 * (inner ℂ (FT f p) (FT g p)).re ≤ aa * (4 * (π * ‖p‖) ^ 2 * ‖FT g p‖ ^ 2) + bb * ‖FT g p‖ ^ 2 + gs 6 ((π * ‖p‖) ^ 2) * ‖FT f p‖ ^ 2
  have h := hG _ (sq_nonneg (π*‖p‖))
  --> h : 1 ≤ (4 * aa * (π * ‖p‖) ^ 2 + bb) * gs 6 ((π * ‖p‖) ^ 2)
  have c : (inner ℂ (FT f p) (FT g p)).re ≤ _ := re_inner_le_norm (𝕜 := ℂ) (FT f p) (FT g p)
  --> c : (inner ℂ (FT f p) (FT g p)).re ≤ ‖FT f p‖ * ‖FT g p‖
  obtain ⟨_,_,_,_⟩ := H.fpar
  --> left✝² : 0 < eps;  left✝¹ : 0 < bb;  left✝ : 0 < aa;  right✝ : 0 < eta ∧ eta < 1
  have w : 0 < 4*aa*(π*‖p‖)^2+bb := by positivity
  grw [c]; apply le_of_mul_le_mul_left _ w
  --> ⊢ (4 * aa * (π * ‖p‖) ^ 2 + bb) * (2 * (‖FT f p‖ * ‖FT g p‖)) ≤ (4 * aa * (π * ‖p‖) ^ 2 + bb) * (… + gs 6 ((π * ‖p‖) ^ 2) * ‖FT f p‖ ^ 2)
  nlinarith [sq_nonneg ((4*aa*(π*‖p‖)^2+bb)*‖FT g p‖-‖FT f p‖), mul_le_mul_of_nonneg_right h (sq_nonneg ‖FT f p‖)]
end
end
section
open MeasureTheory Numerics Finset Real
noncomputable section
set_option maxHeartbeats 1000000
set_option maxRecDepth 10000
def Pc {X} [MeasureSpace X] (s : Set X) (f e : X → ℝ) := (∫ x in s, f x^2) - (∫ x in s, f x)^2 / volume.real s ≤ ∫ x in s, e x
section
variable {X Y : Type} [MetricSpace X] [ProperSpace X] [MeasureSpace X] [BorelSpace X] [IsLocallyFiniteMeasure (volume : Measure X)]
 [MetricSpace Y] [ProperSpace Y] [MeasureSpace Y] [BorelSpace Y] [IsLocallyFiniteMeasure (volume : Measure Y)] {s : Set X} {t : Set Y}
lemma cI (h : IsCompact s) {f : X → ℝ} (c : Continuous f) : Integrable f (volume.restrict s) := c.continuousOn.integrableOn_compact h
lemma varE (h : IsCompact s) {f : X → ℝ} (c : Continuous f) : ∫ x in s, (f x - (∫ x in s, f x)/volume.real s)^2 = (∫ x in s, f x^2) - (∫ x in s, f x)^2 / volume.real s := by
  simp only [sub_sq]
  --> ⊢ ∫ (x : X) in s, f x ^ 2 - 2 * f x * ((∫ (x : X) in s, f x) / volume.real s) + ((∫ (x : X) in s, f x) / volume.real s) ^ 2 = …
  rw [integral_add (cI h (by fun_prop)) (cI h (by fun_prop)), integral_sub (cI h (by fun_prop)) (cI h (by fun_prop)), integral_mul_const, integral_const_mul, setIntegral_const, smul_eq_mul]
  --> ⊢ (∫ (a : X) in s, f a ^ 2) - (2 * ∫ (a : X) in s, f a) * … + volume.real s * … = …
  by_cases z : volume.real s = 0
  --> z : volume.real s = 0
  · simp [z]
  --> z : ¬volume.real s = 0
  field_simp; /-> ⊢ (∫ (a : X) in s, f a ^ 2) * volume.real s - 2 * (∫ (a : X) in s, f a) ^ 2 + (∫ (a : X) in s, f a) ^ 2 = (∫ (a : X) in s, f a ^ 2) * volume.real s - (∫ (a : X) in s, f a) ^ 2 -/ ring
lemma Pc2 (hs : IsCompact s) (ht : IsCompact t) {f a b : X × Y → ℝ} (cf : Continuous f) (ca : Continuous a) (cb : Continuous b)
    (A : ∀ y, Pc s (fun x => f (x,y)) fun x => a (x,y)) (B : ∀ x, Pc t (fun y => f (x,y)) fun y => b (x,y)) : Pc (s ×ˢ t) f fun p => a p + b p := by
  have I {f : X × Y → ℝ} (c : Continuous f) : IntegrableOn f (s ×ˢ t) (volume.prod volume) := c.continuousOn.integrableOn_compact (hs.prod ht)
  have F {f : X × Y → ℝ} (c : Continuous f) : ∫ p in s ×ˢ t, f p = ∫ x in s, ∫ y in t, f (x,y) := setIntegral_prod f (I c)
  have S {f : X × Y → ℝ} (c : Continuous f) : ∫ x in s, ∫ y in t, f (x,y) = ∫ y in t, ∫ x in s, f (x,y) := integral_integral_swap (by rw [Measure.prod_restrict]; /-> cf : Continuous f✝;  A : ∀ (y : Y), Pc s (fun x => f✝ (x, y)) fun x => a (x, y);  B : ∀ (x : X), Pc t (fun y => f✝ (x, y)) fun y => b (x, y);  c : Continuous f  ⊢ Integrable (Function.uncurry fun x y => f (x, y)) ((volume.prod volume).restrict (s ×ˢ t)) -/ exact I c)
  have C {f : X × Y → ℝ} (c : Continuous f) : Continuous fun x => ∫ y in t, f (x,y) := continuous_parametric_integral_of_continuous (f := fun x y => f (x,y)) c ht
  have D {f : X × Y → ℝ} (c : Continuous f) : Continuous fun y => ∫ x in s, f (x,y) := continuous_parametric_integral_of_continuous (f := fun y x => f (x,y)) (c.comp continuous_swap) hs
  have cq : Continuous fun p : X × Y => (f p - (∫ x in s, f (x,p.2))/volume.real s)^2 := (cf.sub (((D cf).comp continuous_snd).div_const _)).pow 2
  have h1 : ∫ x in s, ((∫ y in t, f (x,y)) - (∫ x in s, ∫ y in t, f (x,y))/volume.real s)^2/volume.real t ≤ ∫ x in s, ∫ y in t, a (x,y) := by
    refine (integral_mono (cI hs ((((C cf).sub continuous_const).pow 2).div_const _)) (cI hs (C cq)) fun x => ?_).trans ?_
    --> x : X
    --> ⊢ (((fun x => ∫ (y : Y) in t, f (x, y)) - fun x => …) ^ 2) x / volume.real t ≤ ∫ (y : Y) in t, (f (x, y) - (∫ (x_1 : X) in s, f (x_1, (x, y).2)) / volume.real s) ^ 2
    · have c1 : Continuous fun y => f (x,y) := by fun_prop
      have c2 := (D cf).div_const (volume.real s)
      --> c2 : Continuous fun x => (∫ (x_1 : X) in s, f (x_1, x)) / volume.real s
      have := (integral_nonneg fun _ => sq_nonneg _).trans_eq (varE ht (c1.sub c2))
      --> this : 0 ≤ (∫ (x_1 : Y) in t, ((fun y => f (x, y)) - fun x => (∫ (x_2 : X) in s, f (x_2, x)) / volume.real s) x_1 ^ 2) - (∫ (x_1 : Y) in t, ((fun y => f (x, y)) - fun x => (∫ (x_2 : X) in s, f (x_2, x)) / volume.real s) x_1) ^ 2 / volume.real t
      simp only [Pi.sub_apply, Pi.pow_apply] at this ⊢
      --> this : 0 ≤ (∫ (x_1 : Y) in t, (f (x, x_1) - (∫ (x : X) in s, f (x, x_1)) / volume.real s) ^ 2) - (∫ (x_1 : Y) in t, f (x, x_1) - (∫ (x : X) in s, f (x, x_1)) / volume.real s) ^ 2 / volume.real t
      --> ⊢ ((∫ (y : Y) in t, f (x, y)) - …) ^ 2 / volume.real t ≤ ∫ (y : Y) in t, (f (x, y) - (∫ (x : X) in s, f (x, y)) / volume.real s) ^ 2
      rw [integral_sub (cI ht c1) (cI ht c2), integral_div, ← S cf] at this; /-> this : 0 ≤ … - ((∫ (a : Y) in t, f (x, a)) - (∫ (x : X) in s, ∫ (y : Y) in t, f (x, y)) / volume.real s) ^ 2 / volume.real t -/ linarith
    --> ⊢ ∫ (x : X) in s, ∫ (y : Y) in t, (f (x, y) - (∫ (x_1 : X) in s, f (x_1, (x, y).2)) / volume.real s) ^ 2 ≤ …
    · rw [S cq, S ca]; refine integral_mono (cI ht (D cq)) (cI ht (D ca)) fun y => ?_
      --> y : Y  ⊢ ∫ (x : X) in s, … ≤ ∫ (x : X) in s, a (x, y)
      exact (varE hs (f := fun x => f (x,y)) (by fun_prop)).trans_le (A y)
  rw [integral_div, varE hs (C cf)] at h1
  --> h1 : ((∫ (x : X) in s, (∫ (y : Y) in t, f (x, y)) ^ 2) - … ^ 2 / volume.real s) / volume.real t ≤ …
  have c2 : Continuous fun p => f p^2 := by fun_prop
  have c3 : Continuous fun x => (∫ y in t, f (x,y))^2/volume.real t := ((C cf).pow 2).div_const _
  have h2 := integral_mono ((cI hs (C c2)).sub (cI hs c3)) (cI hs (C cb)) B
  --> h2 : ∫ (x : X) in s, ((fun x => ∫ (y : Y) in t, f (x, y) ^ 2) - fun x => (∫ (y : Y) in t, f (x, y)) ^ 2 / volume.real t) x ≤ ∫ (x : X) in s, ∫ (y : Y) in t, b (x, y)
  rw [integral_sub' (cI hs (C c2)) (cI hs c3), integral_div] at h2
  --> h2 : (∫ (a : X) in s, ∫ (y : Y) in t, f (a, y) ^ 2) - (∫ (a : X) in s, (∫ (y : Y) in t, f (a, y)) ^ 2) / volume.real t ≤ …
  have v : volume.real (s ×ˢ t) = volume.real s * volume.real t := measureReal_prod_prod s t
  have ad : ∫ p in s ×ˢ t, (a p + b p) = (∫ p in s ×ˢ t, a p) + ∫ p in s ×ˢ t, b p := integral_add (I ca) (I cb)
  rw [Pc, ad, F ca, F cb, F cf, F c2, v, ← div_div]; rw [sub_div] at h1; /-> h1 : … / volume.real t - … / volume.real t ≤ …  ⊢ (∫ (x : X) in s, ∫ (y : Y) in t, f (x, y) ^ 2) - (∫ (x : X) in s, ∫ (y : Y) in t, f (x, y)) ^ 2 / volume.real s / volume.real t ≤ (∫ (x : X) in s, ∫ (y : Y) in t, a (x, y)) + ∫ (x : X) in s, ∫ (y : Y) in t, b (x, y) -/ linarith
end
lemma Pc1 {l u k : ℝ} (o : l < u) (hk : 0 < k) (hp : k*(u-l) < π) {f f' : ℝ → ℝ} (D : ∀ x, HasDerivAt f (f' x) x) (c' : Continuous f') : Pc (Set.Icc l u) f fun x => f' x^2/k^2 := by
  have c : Continuous f := continuous_iff_continuousAt.2 fun x => (D x).continuousAt
  rw [Pc, ← varE isCompact_Icc c]
  --> ⊢ ∫ (x : ℝ) in Set.Icc l u, (f x - (∫ (x : ℝ) in Set.Icc l u, f x) / volume.real (Set.Icc l u)) ^ 2 ≤ ∫ (x : ℝ) in Set.Icc l u, f' x ^ 2 / k ^ 2
  have E (f : ℝ → ℝ) : ∫ x in Set.Icc l u, f x = ∫ x in l..u, f x := by rw [integral_Icc_eq_integral_Ioc, intervalIntegral.integral_of_le o.le]
  set m := (∫ x in Set.Icc l u, f x)/volume.real (Set.Icc l u)
  --> ⊢ ∫ (x : ℝ) in Set.Icc l u, (f x - m) ^ 2 ≤ ∫ (x : ℝ) in Set.Icc l u, f' x ^ 2 / k ^ 2
  let G x := ∫ y in l..x, (f y - m)
  have DG (x) : HasDerivAt G (f x - m) x := (Continuous.integral_hasStrictDerivAt (f := fun y => f y - m) (by fun_prop) l x).hasDerivAt
  have Gl : G l = 0 := by simp [G]
  have Gu : G u = 0 := by
    simp only [G]; rw [intervalIntegral.integral_sub (c.intervalIntegrable _ _) (by simp), intervalIntegral.integral_const]
    --> ⊢ (∫ (x : ℝ) in l..u, f x) - (u - l) • m = 0
    have := sub_pos.2 o
    --> this : 0 < u - l
    simp [m, E, o.le]; field_simp; /-> ⊢ (∫ (x : ℝ) in l..u, f x) * (1 - 1) = 0 -/ ring
  let w x := tan (k*(x-(l+u)/2))
  have DP : ∀ x ∈ Set.Icc l u, HasDerivAt (fun x => 2*G x*(f x-m) + k*w x*G x^2) ((f x-m)^2 - f' x^2/k^2 + ((f' x/k+k*G x)^2 + (f x-m+k*w x*G x)^2)) x := by
    intro x ⟨x1,x2⟩
    --> x : ℝ;  x1 : l ≤ x;  x2 : x ≤ u
    have p : 0 < cos (k*(x-(l+u)/2)) := cos_pos_of_mem_Ioo ⟨by nlinarith, by nlinarith⟩
    have Dw : HasDerivAt w ((1+w x^2)*k) x := by
      refine ((hasDerivAt_tan p.ne').comp x (((hasDerivAt_id x).sub_const _).const_mul k)).congr_deriv ?_
      --> ⊢ 1 / cos (k * (x - (l + u) / 2)) ^ 2 * (k * 1) = (1 + w x ^ 2) * k
      rw [← inv_one_add_tan_sq p.ne']; /-> ⊢ 1 / (1 + tan (k * (x - (l + u) / 2)) ^ 2)⁻¹ * (k * 1) = (1 + w x ^ 2) * k -/ simp [w]
    refine ((((DG x).const_mul 2).mul ((D x).sub_const m)).add ((Dw.const_mul k).mul ((DG x).pow 2))).congr_deriv ?_
    --> ⊢ 2 * (f x - m) * (f x - m) + 2 * G x * f' x + (k * ((1 + w x ^ 2) * k) * (G ^ 2) x + k * w x * (↑2 * G x ^ (2 - 1) * (f x - m))) = (f x - m) ^ 2 - f' x ^ 2 / k ^ 2 + …
    simp; field_simp; /-> ⊢ k ^ 2 * (2 * ((f x - m) ^ 2 + G x * f' x) + G x * k * (G x * k * (1 + w x ^ 2) + 2 * (f x - m) * w x)) = (f x - m) ^ 2 * k ^ 2 - f' x ^ 2 + ((f' x + G x * k ^ 2) ^ 2 + k ^ 2 * (f x - m + G x * k * w x) ^ 2) -/ ring
  have := intervalIntegral.integral_le_sub_of_hasDeriv_right_of_le (φ := fun x => (f x-m)^2 - f' x^2/k^2) o.le (fun x h => (DP x h).continuousAt.continuousWithinAt) (fun x h => (DP x ⟨h.1.le,h.2.le⟩).hasDerivWithinAt) (cI isCompact_Icc (by fun_prop)) (fun x _ => le_add_of_nonneg_right (by positivity))
  --> this : ∫ (y : ℝ) in l..u, (f y - m) ^ 2 - f' y ^ 2 / k ^ 2 ≤ 2 * G u * (f u - m) + k * w u * G u ^ 2 - (2 * G l * (f l - m) + k * w l * G l ^ 2)
  rw [← E, integral_sub (cI isCompact_Icc (by fun_prop)) (cI isCompact_Icc (by fun_prop)), Gl, Gu] at this
  --> this : (∫ (a : ℝ) in Set.Icc l u, (f a - m) ^ 2) - ∫ (a : ℝ) in Set.Icc l u, f' a ^ 2 / k ^ 2 ≤ 2 * 0 * (f u - m) + k * w u * 0 ^ 2 - (2 * 0 * (f l - m) + k * w l * 0 ^ 2)
  linarith
def cell (i : ℕ) := t3 (ind (lo i 0) (hi i 0)) (ind (lo i 1) (hi i 1)) (ind (lo i 2) (hi i 2))
lemma boxB (i) : BI (cell i) := t3B (indB _ _) (indB _ _) (indB _ _)
lemma Pc3 (i) {k : ℝ} (hk : 0 < k) (h : ∀ d < 3, lo i d < hi i d ∧ k*(hi i d-lo i d) < π) {f} (a : H1 f) :
    (∫ x, cell i x * f x^2) - (∫ x, cell i x * f x)^2/vol i ≤ (∫ x, cell i x * ∑ j, dd j f x^2)/k^2 := by
  let P (p : ℝ × ℝ × ℝ) : Space := p.1 • ee 0 + p.2.1 • ee 1 + p.2.2 • ee 2
  let I d := Set.Icc (lo i d) (hi i d)
  have E (g : Space → ℝ) : ∫ x, cell i x * g x = ∫ p in I 0 ×ˢ I 1 ×ˢ I 2, g (P p) := by
    have q (d) : Set.Ioc (lo i d) (hi i d) =ᵐ[volume] I d := Ioc_ae_eq_Icc
    refine Eq.trans ?_ (setIntegral_congr_set (μ := volume) (Measure.set_prod_ae_eq (q 0) (Measure.set_prod_ae_eq (q 1) (q 2))))
    --> ⊢ ∫ (x : Space), cell i x * g x = ∫ (x : ℝ × ℝ × ℝ) in Set.Ioc (lo i 0) (hi i 0) ×ˢ Set.Ioc (lo i 1) (hi i 1) ×ˢ Set.Ioc (lo i 2) (hi i 2), g (P x)
    rw [← integral_indicator (by measurability), ← int3]; congr 1; ext x
    --> x : Space
    --> ⊢ cell i x * g x = (Set.Ioc (lo i 0) (hi i 0) ×ˢ …).indicator (fun x => g (P x)) (x.ofLp 0, x.ofLp 1, x.ofLp 2)
    have : P (x 0,x 1,x 2) = x := by ext j; /-> j : Fin 3  ⊢ (P (x.ofLp 0, x.ofLp 1, x.ofLp 2)).ofLp j = x.ofLp j -/ fin_cases j <;> simp [P, ee]
    simp only [cell, t3, ind, Set.indicator, Set.mem_prod, this]; /-> ⊢ (if x.ofLp 0 ∈ Set.Ioc (lo i 0) (hi i 0) then 1 else 0) * ((if x.ofLp 1 ∈ Set.Ioc (lo i 1) (hi i 1) then 1 else 0) * if x.ofLp 2 ∈ Set.Ioc (lo i 2) (hi i 2) then 1 else 0) * g x = if x.ofLp 0 ∈ Set.Ioc (lo i 0) (hi i 0) ∧ x.ofLp 1 ∈ Set.Ioc (lo i 1) (hi i 1) ∧ x.ofLp 2 ∈ Set.Ioc (lo i 2) (hi i 2) then g x else 0 -/ split_ifs <;> first | (exfalso; tauto) | simp
  have cf := a.c.continuous
  --> cf : Continuous f
  have cd (j) : Continuous (dd j f) := (a.c.continuous_fderiv (by simp)).clm_apply continuous_const
  have cP : Continuous P := by fun_prop
  have L (j) (x : ℝ) : HasDerivAt (fun x : ℝ => x • ee j) (ee j) x := by simpa using (hasDerivAt_id x).smul_const (ee j)
  have Q (d) (hd : d < 3) (j) (γ : ℝ → Space) (D : ∀ x, HasDerivAt γ (ee j) x) : Pc (I d) (fun x => f (γ x)) fun x => dd j f (γ x)^2/k^2 :=
    Pc1 (h d hd).1 hk (h d hd).2 (fun x => (a.df _).hasFDerivAt.comp_hasDerivAt x (D x)) ((cd j).comp (continuous_iff_continuousAt.2 fun x => (D x).continuousAt))
  have := Pc2 (s := I 0) (t := I 1 ×ˢ I 2) isCompact_Icc (isCompact_Icc.prod isCompact_Icc) (f := fun p => f (P p)) (a := fun p => dd 0 f (P p)^2/k^2) (b := fun p => dd 1 f (P p)^2/k^2 + dd 2 f (P p)^2/k^2) (by fun_prop) (by fun_prop) (by fun_prop)
    (fun y => Q 0 (by simp) 0 (fun x => P (x,y)) fun x => ((L 0 x).add_const (y.1 • ee 1)).add_const (y.2 • ee 2))
    (fun x => Pc2 isCompact_Icc isCompact_Icc (a := fun p => dd 1 f (P (x,p))^2/k^2) (b := fun p => dd 2 f (P (x,p))^2/k^2) (by fun_prop) (by fun_prop) (by fun_prop)
      (fun z => Q 1 (by simp) 1 (fun y => P (x,y,z)) fun y => ((L 1 y).const_add (x • ee 0)).add_const (z • ee 2))
      (fun y => Q 2 (by simp) 2 (fun z => P (x,y,z)) fun z => (L 2 z).const_add (x • ee 0 + y • ee 1)))
  --> this : Pc (I 0 ×ˢ I 1 ×ˢ I 2) (fun p => f (P p)) fun p => dd 0 f (P p) ^ 2 / k ^ 2 + (dd 1 f (P p) ^ 2 / k ^ 2 + dd 2 f (P p) ^ 2 / k ^ 2)
  have v : volume.real (I 0 ×ˢ I 1 ×ˢ I 2) = vol i := by
    simp only [Measure.volume_eq_prod, measureReal_prod_prod]
    --> ⊢ volume.real (I 0) * (volume.real (I 1) * volume.real (I 2)) = vol i
    simp [I, vol, (h 0 (by simp)).1.le, (h 1 (by simp)).1.le, (h 2 (by simp)).1.le, mul_assoc]
  rw [Pc, v] at this
  --> this : (∫ (x : ℝ × ℝ × ℝ) in I 0 ×ˢ I 1 ×ˢ I 2, f (P x) ^ 2) - (∫ (x : ℝ × ℝ × ℝ) in I 0 ×ˢ I 1 ×ˢ I 2, f (P x)) ^ 2 / vol i ≤ ∫ (x : ℝ × ℝ × ℝ) in I 0 ×ˢ I 1 ×ˢ I 2, dd 0 f (P x) ^ 2 / k ^ 2 + (dd 1 f (P x) ^ 2 / k ^ 2 + dd 2 f (P x) ^ 2 / k ^ 2)
  rw [E, E, E, ← integral_div (k^2)]; /-> ⊢ (∫ (p : ℝ × ℝ × ℝ) in I 0 ×ˢ I 1 ×ˢ I 2, f (P p) ^ 2) - (∫ (p : ℝ × ℝ × ℝ) in I 0 ×ˢ I 1 ×ˢ I 2, f (P p)) ^ 2 / vol i ≤ ∫ (a : ℝ × ℝ × ℝ) in I 0 ×ˢ I 1 ×ˢ I 2, (∑ j, dd j f (P a) ^ 2) / k ^ 2 -/ simpa only [Fin.sum_univ_three, add_div, add_assoc] using this

lemma gerrB (H : Facts) {g} (hg : g < 7) : ∀ k ∈ range (nk g), 0 ≤ kt g k := by
  obtain ⟨_,a,b⟩ := H.fk g hg
  --> left✝ : 0 < nk g;  a : kt g 0 = 0;  b : ∀ k < nk g - 1, 0 < kt g (k + 1)
  rintro (_|k) h
  --> h : 0 ∈ range (nk g)  ⊢ 0 ≤ kt g 0
  exacts [a.ge, (b k (by simp at h; omega)).le]
lemma gE (g n) {u v x : ℝ} (a : u ≤ x) (b : x ≤ v) : |gs g x - gs g u| ≤ gerr g n u v := by
  have ab : |x-u| ≤ |v-u| := abs_le_abs_of_nonneg (by linarith) (by linarith)
  let r (y : ℝ) := exp y - ∑ m ∈ range (n+1), y^m/m.factorial
  have R (y : ℝ) : |r y| ≤ |y|^(n+1)*exp |y| := by
    have := Complex.norm_exp_sub_sum_le_norm_mul_exp y (n+1); /-> this : ‖Complex.exp ↑y - ∑ m ∈ range (n + 1), ↑y ^ m / ↑m.factorial‖ ≤ ‖↑y‖ ^ (n + 1) * rexp ‖↑y‖ -/ exact_mod_cast this
  have : gs g x - gs g u = ∑ m ∈ range n, (∑ k ∈ range (nk g), kc g k*exp (-kt g k*u)*(-kt g k*(x-u))^(m+1))/(m+1).factorial + ∑ k ∈ range (nk g), kc g k*exp (-kt g k*u)*r (-kt g k*(x-u)) := by
    simp only [sum_div, gs]; rw [sum_comm, ← sum_add_distrib, ← sum_sub_distrib]
    --> ⊢ ∑ x_1 ∈ range (nk g), (kc g x_1 * rexp (-kt g x_1 * x) - kc g x_1 * rexp (-kt g x_1 * u)) = ∑ x_1 ∈ range (nk g), (∑ x_2 ∈ range n, kc g x_1 * rexp (-kt g x_1 * u) * (-kt g x_1 * (x - u)) ^ (x_2 + 1) / ↑(x_2 + 1).factorial + kc g x_1 * rexp (-kt g x_1 * u) * r (-kt g x_1 * (x - u)))
    refine sum_congr rfl fun k _ => ?_
    --> k : ℕ;  x✝ : k ∈ range (nk g)
    --> ⊢ kc g k * rexp (-kt g k * x) - kc g k * rexp (-kt g k * u) = ∑ x_1 ∈ range n, kc g k * rexp (-kt g k * u) * (-kt g k * (x - u)) ^ (x_1 + 1) / ↑(x_1 + 1).factorial + kc g k * rexp (-kt g k * u) * r (-kt g k * (x - u))
    rw [show -kt g k*x = -kt g k*u + -kt g k*(x-u) by ring, exp_add]
    --> ⊢ kc g k * (rexp (-kt g k * u) * rexp (-kt g k * (x - u))) - kc g k * rexp (-kt g k * u) = …
    simp only [mul_div_assoc, ← mul_sum, r, sum_range_succ' _ n]; simp; /-> ⊢ kc g k * (rexp (-(kt g k * u)) * rexp (-(kt g k * (x - u)))) - kc g k * rexp (-(kt g k * u)) = kc g k * rexp (-(kt g k * u)) * ∑ x_1 ∈ range n, (-(kt g k * (x - u))) ^ (x_1 + 1) / ↑(x_1 + 1).factorial + kc g k * rexp (-(kt g k * u)) * (rexp (-(kt g k * (x - u))) - (∑ x_1 ∈ range n, (-(kt g k * (x - u))) ^ (x_1 + 1) / ↑(x_1 + 1).factorial + 1)) -/ ring
  rw [this]; simp only [gerr]
  refine (abs_add_le _ _).trans (add_le_add ?_ ?_) <;> refine (abs_sum_le_sum_abs _ _).trans (sum_le_sum fun m _ => ?_)
  --> m : ℕ;  x✝ : m ∈ range n
  --> ⊢ |(∑ k ∈ range (nk g), kc g k * rexp (-kt g k * u) * (-kt g k * (x - u)) ^ (m + 1)) / ↑(m + 1).factorial| ≤ |∑ x ∈ range (nk g), kc g x * rexp (-kt g x * u) * (-kt g x * (v - u)) ^ (m + 1)| / ↑(m + 1).factorial
  · simp only [mul_pow, ← mul_assoc, ← sum_mul, abs_div, abs_mul, Nat.abs_cast, abs_pow]; /-> ⊢ |∑ i ∈ range (nk g), kc g i * rexp (-kt g i * u) * (-kt g i) ^ (m + 1)| * |x - u| ^ (m + 1) / ↑(m + 1).factorial ≤ |∑ i ∈ range (nk g), kc g i * rexp (-kt g i * u) * (-kt g i) ^ (m + 1)| * |v - u| ^ (m + 1) / ↑(m + 1).factorial -/ gcongr _ * ?_ ^ _ / _
  --> m : ℕ;  x✝ : m ∈ range (nk g)
  --> ⊢ |kc g m * rexp (-kt g m * u) * r (-kt g m * (x - u))| ≤ |kc g m * rexp (-kt g m * u)| * (|-kt g m * (v - u)| ^ (n + 1) * rexp |-kt g m * (v - u)|)
  · rw [abs_mul]; gcongr _ * ?_; refine (R _).trans ?_; simp only [abs_mul]; /-> ⊢ (|(-kt g m)| * |x - u|) ^ (n + 1) * rexp (|(-kt g m)| * |x - u|) ≤ (|(-kt g m)| * |v - u|) ^ (n + 1) * rexp (|(-kt g m)| * |v - u|) -/ gcongr (_ * ?_)^_ * exp (_ * ?_)
lemma gT (H : Facts) {g} (hg : g < 7) {u x : ℝ} (a : u ≤ x) : |gs g x - kc g 0| ≤ gtail g u := by
  obtain ⟨p,z,q⟩ := H.fk g hg
  --> p : 0 < nk g;  z : kt g 0 = 0;  q : ∀ k < nk g - 1, 0 < kt g (k + 1)
  rw [gs, ← Nat.sub_add_cancel p, sum_range_succ', z]; simp only [neg_zero, zero_mul, exp_zero, mul_one, add_sub_cancel_right]
  --> ⊢ |∑ k ∈ range (nk g - Nat.succ 0), kc g (k + 1) * rexp (-kt g (k + 1) * x)| ≤ gtail g u
  refine (abs_sum_le_sum_abs _ _).trans (sum_le_sum fun m h => ?_)
  --> m : ℕ;  h : m ∈ range (nk g - Nat.succ 0)
  --> ⊢ |kc g (m + 1) * rexp (-kt g (m + 1) * x)| ≤ |kc g (m + 1)| * rexp (-kt g (m + 1) * u)
  rw [abs_mul, abs_exp]; gcongr _ * exp ?_; /-> ⊢ -kt g (m + 1) * x ≤ -kt g (m + 1) * u -/ nlinarith [q m (mem_range.1 h)]
lemma gridC {a h x : ℝ} (ha : 0 < a) (hh : 0 < h) (hx : 0 ≤ x) (n : ℕ) : (0 ≤ grid a h n ∧ grid a h n ≤ x) ∨ ∃ i < n, 0 ≤ grid a h i ∧ grid a h i ≤ x ∧ x ≤ grid a h (i+1) := by
  have P (i) : 0 ≤ grid a h i := mul_nonneg ha.le (sub_nonneg.2 (one_le_exp (by positivity)))
  induction n with
  --> ⊢ 0 ≤ grid a h 0 ∧ grid a h 0 ≤ x ∨ ∃ i < 0, 0 ≤ grid a h i ∧ grid a h i ≤ x ∧ x ≤ grid a h (i + 1)
  | zero => left; /-> ⊢ 0 ≤ grid a h 0 ∧ grid a h 0 ≤ x -/ simpa [grid]
  | succ n ih =>
    --> ih : 0 ≤ grid a h n ∧ grid a h n ≤ x ∨ ∃ i < n, 0 ≤ grid a h i ∧ grid a h i ≤ x ∧ x ≤ grid a h (i + 1)
    --> ⊢ 0 ≤ grid a h (n + 1) ∧ grid a h (n + 1) ≤ x ∨ ∃ i < n + 1, …
    rcases ih with k | ⟨i,k,l⟩
    --> k : 0 ≤ grid a h n ∧ grid a h n ≤ x
    · rcases le_total x (grid a h (n+1)) with l | l
      --> l : x ≤ grid a h (n + 1)
      exacts [.inr ⟨n, by simp, k.1, k.2, l⟩, .inl ⟨P _, l⟩]
    --> i : ℕ;  k : i < n;  l : 0 ≤ grid a h i ∧ grid a h i ≤ x ∧ x ≤ grid a h (i + 1)
    · exact .inr ⟨i, by omega, l⟩
lemma gM (H : Facts) (g) (hg : g < 3) {u v : ℝ} (a : u ≤ v) : gs (2*g+2) v ≤ gs (2*g+2) u := by
  obtain ⟨_,z,q⟩ := H.fk (2*g+2) (by omega)
  --> left✝ : 0 < nk (2 * g + 2);  z : kt (2 * g + 2) 0 = 0
  --> q : ∀ k < nk (2 * g + 2) - 1, 0 < kt (2 * g + 2) (k + 1)
  refine sum_le_sum ?_; rintro (_|k) h
  --> h : 0 ∈ range (nk (2 * g + 2))
  --> ⊢ kc (2 * g + 2) 0 * rexp (-kt (2 * g + 2) 0 * v) ≤ kc (2 * g + 2) 0 * rexp (-kt (2 * g + 2) 0 * u)
  · simp [z]
  --> k : ℕ;  h : k + 1 ∈ range (nk (2 * g + 2))
  --> ⊢ kc (2 * g + 2) (k + 1) * rexp (-kt (2 * g + 2) (k + 1) * v) ≤ kc (2 * g + 2) (k + 1) * rexp (-kt (2 * g + 2) (k + 1) * u)
  rw [mem_range] at h
  --> h : k + 1 < nk (2 * g + 2)
  exact mul_le_mul_of_nonneg_left (exp_le_exp.2 (by nlinarith [q k (by omega)])) (H.fpos g hg k (by omega))
lemma ptG (H : Facts) : ∀ u ≥ 0, 1 ≤ (4*aa*u+bb)*gs 6 u := by
  intro u hu
  --> u : ℝ;  hu : u ≥ 0
  obtain ⟨_,_,_,_⟩ := H.fpar
  --> left✝² : 0 < eps;  left✝¹ : 0 < bb;  left✝ : 0 < aa;  right✝ : 0 < eta ∧ eta < 1
  have k {v y : ℝ} (a : 0 ≤ v) (b : v ≤ u) (c : 1 ≤ (4*aa*v+bb)*y) (d : y ≤ gs 6 u) : 1 ≤ (4*aa*u+bb)*gs 6 u := by
    have : 0 < y := pos_of_mul_pos_right (one_pos.trans_le c) (by positivity)
    refine c.trans ?_; /-> ⊢ (4 * aa * v + bb) * y ≤ (4 * aa * u + bb) * gs 6 u -/ gcongr
  obtain ⟨a,b⟩ | ⟨i,h,a,b,c⟩ := gridC (a := 0.1) (h := 0.000004) (by norm_num) (by norm_num) hu 5500000
  --> a : 0 ≤ grid 0.1 4e-6 5500000;  b : grid 0.1 4e-6 5500000 ≤ u
  · exact k a b H.fG.1 (by linarith [(abs_le.1 (gT H (g := 6) (by simp) b)).1])
  --> i : ℕ;  h : i < 5500000;  a : 0 ≤ grid 0.1 4e-6 i;  b : grid 0.1 4e-6 i ≤ u
  --> c : u ≤ grid 0.1 4e-6 (i + 1)
  · exact k a b (sub_nonneg.1 (H.fG.2 i h)) (gM H 2 (by simp) c)
lemma ptL (H : Facts) {r : ℝ} (p : 0 < r) : gs 4 (r^2) ≤ 1/r := by
  obtain ⟨a,b⟩ | ⟨i,h,a,b,c⟩ := gridC (a := 0.001) (h := 0.00002) (by norm_num) (by norm_num) p.le 700000
  --> a : 0 ≤ grid 1e-3 2e-5 700000;  b : grid 1e-3 2e-5 700000 ≤ r
  · linarith [(abs_le.1 (gT H (g := 4) (by simp) (pow_le_pow_left₀ a b 2))).2, H.fL.1, one_div_pos.2 p]
  --> i : ℕ;  h : i < 700000;  a : 0 ≤ grid 1e-3 2e-5 i;  b : grid 1e-3 2e-5 i ≤ r
  --> c : r ≤ grid 1e-3 2e-5 (i + 1)
  · have := H.fL.2 i h; unfold ckL at this
    --> this : 0 ≤ 1 / grid 1e-3 2e-5 (i + 1) - gs 4 (grid 1e-3 2e-5 i ^ 2)
    linarith [(show gs 4 _ ≤ gs 4 _ from gM H 1 (by simp) (pow_le_pow_left₀ a b 2)), one_div_le_one_div_of_le p c]
lemma ptU (H : Facts) {r : ℝ} (p : 0 < r) : 1/r ≤ gs 2 (r^2) + eps/r^2 := by
  have e : 0 < eps := H.fpar.1
  rcases le_total r eps with l | l
  --> l : r ≤ eps
  · have : 0 ≤ gs 2 (r^2) := sum_nonneg fun k h => mul_nonneg (H.fU.1 k (mem_range.1 h)) (exp_pos _).le
    have : 1/r ≤ eps/r^2 := by field_simp; /-> ⊢ r ≤ eps -/ exact l
    linarith
  --> l : eps ≤ r
  obtain ⟨a,b⟩ | ⟨i,h,a,b,c⟩ := gridC (h := 0.00002) e (by norm_num) (sub_nonneg.2 l) 1000000
  --> a : 0 ≤ grid eps 2e-5 1000000;  b : grid eps 2e-5 1000000 ≤ r - eps
  · linarith [(abs_le.1 (gT H (g := 2) (by simp) (pow_le_pow_left₀ (add_nonneg e.le a) (le_sub_iff_add_le'.1 b) 2))).1, one_div_le_one_div_of_le (add_pos_of_pos_of_nonneg e a) (le_sub_iff_add_le'.1 b), H.fU.2.1, show 0 ≤ eps/r^2 by positivity]
  --> i : ℕ;  h : i < 1000000;  a : 0 ≤ grid eps 2e-5 i;  b : grid eps 2e-5 i ≤ r - eps
  --> c : r - eps ≤ grid eps 2e-5 (i + 1)
  · have := H.fU.2.2 i h; unfold ckU at this
    --> this : 0 ≤ gs 2 ((eps + grid eps 2e-5 (i + 1)) ^ 2) + eps / (eps + grid eps 2e-5 (i + 1)) ^ 2 - 1 / (eps + grid eps 2e-5 i)
    have d := pow_le_pow_left₀ p.le (sub_le_iff_le_add'.1 c) 2
    --> d : r ^ 2 ≤ (eps + grid eps 2e-5 (i + 1)) ^ 2
    linarith [(show gs 2 _ ≤ gs 2 _ from gM H 0 (by simp) d), div_le_div_of_nonneg_left e.le (pow_pos p 2) d, one_div_le_one_div_of_le (add_pos_of_pos_of_nonneg e a) (le_sub_iff_add_le'.1 b)]
lemma ptR (H : Facts) {g} (hg : g < 2) {r : ℝ} (p : 0 < r) (x y : ℝ) : 2*(x*y) - gs g (r^2)*y^2 ≤ (1/r+2*lam g*sinc (4.2*r)+czero g)*x^2 := by
  obtain ⟨l,c0,t,G⟩ := H.fR g hg
  --> l : |lam g| < 2.1;  c0 : 0 < czero g;  t : 1 ≤ (kc g 0 - gtail g (grid 1 25e-6 240000 ^ 2)) * czero g
  --> G : ∀ i < 240000, 0 ≤ ckR g (grid 1 25e-6 i) (grid 1 25e-6 (i + 1))
  have : 1/r+2*lam g*sinc (4.2*r) = (1+lam g/2.1*sin (4.2*r))/r := by rw [sinc_of_ne_zero (by positivity)]; field_simp; /-> ⊢ (4.2 + 2 * lam g * sin (r * 4.2)) * 2.1 = 4.2 * (2.1 + lam g * sin (r * 4.2)) -/ ring
  rw [this]
  --> ⊢ 2 * (x * y) - gs g (r ^ 2) * y ^ 2 ≤ ((1 + lam g / 2.1 * sin (4.2 * r)) / r + czero g) * x ^ 2
  have l1 (z : ℝ) : -|z| ≤ lam g/2.1*z := by
    obtain ⟨_,_⟩ := abs_lt.1 l
    --> left✝ : -2.1 < lam g;  right✝ : lam g < 2.1
    rcases abs_cases z with ⟨a,b⟩ | ⟨a,b⟩ <;> rw [a] <;> norm_num <;> nlinarith
  have k {w w' R R' : ℝ} (a : 0 < w) (c : 1 ≤ R*w) (b : w ≤ w') (d : R ≤ R') : 2*(x*y) - R'*y^2 ≤ w'*x^2 := by
    grw [← b, ← d]; apply le_of_mul_le_mul_left _ a
    --> ⊢ w * (2 * (x * y) - R * y ^ 2) ≤ w * (w * x ^ 2)
    linarith [sq_nonneg (w*x-y), mul_le_mul_of_nonneg_right c (sq_nonneg y)]
  obtain ⟨a,b⟩ | ⟨i,h,a,b,c⟩ := gridC (a := 1) (h := 0.000025) (by norm_num) (by norm_num) p.le 240000
  --> a : 0 ≤ grid 1 25e-6 240000;  b : grid 1 25e-6 240000 ≤ r
  · exact k c0 t (le_add_of_nonneg_left (div_nonneg (by linarith [l1 (sin (4.2*r)), abs_sin_le_one (4.2*r)]) p.le)) (by linarith [(abs_le.1 (gT H (g := g) (by omega) (pow_le_pow_left₀ a b 2))).1])
  --> i : ℕ;  h : i < 240000;  a : 0 ≤ grid 1 25e-6 i;  b : grid 1 25e-6 i ≤ r
  --> c : r ≤ grid 1 25e-6 (i + 1)
  obtain ⟨u,v⟩ := le_min_iff.1 (G i h)
  --> u : 0 ≤ 1 + lam g / 2.1 * sin (4.2 * grid 1 25e-6 i) - 4.2 * (grid 1 25e-6 (i + 1) - grid 1 25e-6 i)
  --> v : 0 ≤ (gs g (grid 1 25e-6 i ^ 2) - gerr g 8 (grid 1 25e-6 i ^ 2) (grid 1 25e-6 (i + 1) ^ 2)) * ((1 + lam g / 2.1 * sin (4.2 * grid 1 25e-6 i) - 4.2 * (grid 1 25e-6 (i + 1) - grid 1 25e-6 i)) / grid 1 25e-6 (i + 1) + czero g) - 1
  generalize grid 1 0.000025 i = r0 at *; generalize grid 1 0.000025 (i+1) = r1 at *
  --> r0 : ℝ;  a : 0 ≤ r0;  b : r0 ≤ r;  r1 : ℝ;  c : r ≤ r1
  --> u : 0 ≤ 1 + lam g / 2.1 * sin (4.2 * r0) - 4.2 * (r1 - r0)
  --> v : 0 ≤ (gs g (r0 ^ 2) - gerr g 8 (r0 ^ 2) (r1 ^ 2)) * ((1 + lam g / 2.1 * sin (4.2 * r0) - 4.2 * (r1 - r0)) / r1 + czero g) - 1
  refine k (add_pos_of_nonneg_of_pos (div_nonneg u (by linarith)) c0) (sub_nonneg.1 v) ?_ (by linarith [(abs_le.1 (gE g 8 (pow_le_pow_left₀ a b 2) (pow_le_pow_left₀ p.le c 2))).1])
  --> ⊢ (1 + lam g / 2.1 * sin (4.2 * r0) - 4.2 * (r1 - r0)) / r1 + czero g ≤ … + czero g
  have s := abs_sin_sub_sin_le (4.2*r) (4.2*r0)
  --> s : |sin (4.2 * r) - sin (4.2 * r0)| ≤ |4.2 * r - 4.2 * r0|
  rw [abs_of_nonneg (a := 4.2*r-4.2*r0) (by linarith)] at s
  --> s : |sin (4.2 * r) - sin (4.2 * r0)| ≤ 4.2 * r - 4.2 * r0
  have := l1 (sin (4.2*r) - sin (4.2*r0))
  --> this : -|sin (4.2 * r) - sin (4.2 * r0)| ≤ lam g / 2.1 * (sin (4.2 * r) - sin (4.2 * r0))
  gcongr ?_ + _; /-> ⊢ (1 + lam g / 2.1 * sin (4.2 * r0) - 4.2 * (r1 - r0)) / r1 ≤ (1 + lam g / 2.1 * sin (4.2 * r)) / r -/ exact div_le_div₀ (by linarith) (by linarith) p c
end
end
section
open MeasureTheory Numerics Finset Real
noncomputable section
set_option maxHeartbeats 1000000
set_option maxRecDepth 10000
macro "sc " i:ident h:ident : tactic => `(tactic| (refine Finset.sum_congr rfl fun $i $h => ?_; try rw [Finset.mem_range] at $h:ident))
macro "lin" : tactic => `(tactic| simp only [map_sum, map_smul, map_add, map_sub, LinearMap.sum_apply, LinearMap.smul_apply, LinearMap.add_apply, LinearMap.sub_apply, smul_eq_mul])
section
variable {V : Type*} [AddCommGroup V] [Module ℝ V] (B : V →ₗ[ℝ] V →ₗ[ℝ] ℝ) {ι κ : Type*} (s : Finset ι) (t : Finset κ) (x : ι → ℝ) (y : κ → ℝ) (f : ι → V) (g : κ → V)
lemma bl (v) : B (∑ i ∈ s, x i • f i) v = ∑ i ∈ s, x i * B (f i) v := by simp
lemma br (L : V →ₗ[ℝ] ℝ) : L (∑ i ∈ s, x i • f i) = ∑ i ∈ s, x i * L (f i) := by simp
lemma b2 : B (∑ i ∈ s, x i • f i) (∑ j ∈ t, y j • g j) = ∑ i ∈ s, x i * ∑ j ∈ t, y j * B (f i) (g j) := by rw [bl]; /-> ⊢ ∑ i ∈ s, x i * (B (f i)) (∑ j ∈ t, y j • g j) = ∑ i ∈ s, x i * ∑ j ∈ t, y j * (B (f i)) (g j) -/ simp only [br]
lemma qF : B (∑ i ∈ s, x i • f i) (∑ j ∈ t, y j • g j) = ∑ i ∈ s, ∑ j ∈ t, x i * B (f i) (g j) * y j := by
  rw [b2]; sc i h; rw [mul_sum]; sc j k; ring
end
def pr (i : ℕ) := t3 (mg (xn (px i)) (ex (xe (px i)))) (mg (xn (py i)) (ex (xe (py i)))) (sg (za (pz i)) (zc (pz i)))
def bf (m : ℕ) := ∑ k ∈ range 2, hc (ft m) k • pr (fp m k)
def raw (g c i : ℕ) := ∑ s ∈ range (nb c), od g c i s • bf (bo c+s)
def gso (g c i : ℕ) := ∑ t ∈ range (no g c), GS g c i t • raw g c t
def orb (g a : ℕ) := ∑ s ∈ range (nb (oc g a)), Cf g a s • bf (bo (oc g a)+s)
def fl (d : ℕ) : Space ≃ₗᵢ[ℝ] Space := LinearIsometryEquiv.piLpCongrRight 2 fun k => if k.val = d then LinearIsometryEquiv.neg ℝ else LinearIsometryEquiv.refl ℝ ℝ
def Par (c : ℕ) (f : Space → ℝ) := (∀ x, f (fl 0 x) = (-1)^(c%2) * f x) ∧ ∀ x, f (fl 1 x) = (-1)^(c/2%2) * f x
lemma Par.lin {c n} {f : ℕ → Space → ℝ} (w : ℕ → ℝ) (h : ∀ i < n, Par c (f i)) : Par c (∑ i ∈ range n, w i • f i) := by
  constructor <;> intro x <;> simp only [Finset.sum_apply, mul_sum] <;> sc i k <;> simp only [Pi.smul_apply, (h i k).1, (h i k).2, smul_eq_mul] <;> ring
lemma Par.mul {c d f g} (a : Par c f) (b : Par d g) : Par (cx c d) (f*g) := by
  rw [Par, show cx c d%2 = (c+d)%2 by unfold cx; omega, show cx c d/2%2 = (c/2+d/2)%2 by unfold cx; /-> ⊢ ((c + d) % 2 + 2 * ((c / 2 + d / 2) % 2)) / 2 % 2 = (c / 2 + d / 2) % 2 -/ omega]
  --> ⊢ (∀ (x : Space), (f * g) ((fl 0) x) = (-1) ^ ((c + d) % 2) * (f * g) x) ∧ ∀ (x : Space), (f * g) ((fl 1) x) = (-1) ^ ((c / 2 + d / 2) % 2) * (f * g) x
  simp only [Pi.mul_apply, a.1, a.2, b.1, b.2, ← neg_one_pow_eq_pow_mod_two]; /-> ⊢ (∀ (x : Space), (-1) ^ c * f x * ((-1) ^ d * g x) = (-1) ^ (c + d) * (f x * g x)) ∧ ∀ (x : Space), (-1) ^ (c / 2) * f x * ((-1) ^ (d / 2) * g x) = (-1) ^ (c / 2 + d / 2) * (f x * g x) -/ constructor <;> intro x <;> ring
lemma Par.orth {c d f g} (a : Par c f) (b : Par d g) (hf : BI f) (hg : BI g) (c4 : c < 4) (d4 : d < 4) (n : c ≠ d) (t) : K t f g = 0 := by
  have k (e : Space ≃ₗᵢ[ℝ] Space) (u v : ℝ) (A : ∀ x, f (e x) = u*f x) (B : ∀ x, g (e x) = v*g x) : K t f g = u*v*K t f g := by
    have E (F : Space → ℝ) : ∫ x, F x = ∫ x, F (e x) := (e.measurePreserving.integral_comp e.toHomeomorph.measurableEmbedding F).symm
    rcases lt_or_ge t 0 with h | h
    --> h : t < 0
    · rw [Kn h hf hg, ← integral_const_mul, E]; congr 1; ext x; rw [A, B]; /-> x : Space  ⊢ u * f x * (v * g x) = u * v * (f x * g x) -/ ring
    --> h : 0 ≤ t
    · rw [Kp h hf hg, ← integral_const_mul, E]; congr 1; ext x; rw [E]
      --> x : Space
      --> ⊢ f (e x) * ∫ (x_1 : Space), g (e x_1) * rexp (-t * ‖e x - e x_1‖ ^ 2) = u * v * (f x * ∫ (y : Space), g y * rexp (-t * ‖x - y‖ ^ 2))
      simp only [A, B, ← map_sub, e.norm_map, mul_assoc, integral_const_mul]; /-> ⊢ u * (f x * (v * ∫ (a : Space), g a * rexp (-t * ‖x - a‖ ^ 2))) = u * (v * …) -/ ring
  obtain h | h : c%2+d%2=1 ∨ c/2%2+d/2%2=1 := by omega
  · have := k _ _ _ a.1 b.1; rw [← pow_add, h] at this; /-> this : ((K t) f) g = (-1) ^ 1 * ((K t) f) g -/ linarith
  · have := k _ _ _ a.2 b.2; rw [← pow_add, h] at this; linarith
lemma cx4 (c d) : cx c d < 4 := by unfold cx; omega
lemma cxs (c d) : cx c d = cx d c := by unfold cx; omega
def KR (g : ℕ) : (Space → ℝ) →ₗ[ℝ] (Space → ℝ) →ₗ[ℝ] ℝ := ∑ k ∈ range (nk g), kc g k • K (kt g k)
lemma KRe (g f h) : KR g f h = ∑ k ∈ range (nk g), kc g k * K (kt g k) f h := by simp [KR]
lemma KRs (g f h) : KR g f h = KR g h f := by simp only [KRe, Ks _ f h]
def RR (g a c b d : ℕ) := KR g (orb g a*orb g c) (orb g b*orb g d)
def ReF (R : ℕ → ℕ → ℕ → ℕ → ℝ) (g b u v : ℕ) := ∑ s ∈ range 2, yw g b u s * ∑ t ∈ range 2, yw g b v t * (2*(R (ya g b u s) (ya g b v t) (yb g b u s) (yb g b v t) + ysg b * R (ya g b u s) (yb g b v t) (yb g b u s) (ya g b v t)))
def frobF (R : ℕ → ℕ → ℕ → ℕ → ℝ) (g b : ℕ) := ∑ l ∈ range (yn g b), ∑ k ∈ range (yn g b), (∑ r ∈ range (yl g b k), yv (yo g b k+r) * (∑ q ∈ range (yl g b l), yv (yo g b l+q) * ReF R g b (ys g b k+r) (ys g b l+q)) - ((if k = l then 1 else 0 : ℕ):ℝ))^2
def frobG (R : ℕ → ℕ → ℕ → ℕ → ℝ) (g b : ℕ) := ∑ l ∈ range (yn g b), ∑ k ∈ range (yn g b), if yz g b k = yz g b l then (∑ r ∈ range (yl g b k), yv (yo g b k+r) * (if yz g b (ys g b k+r) = yz g b l then ∑ q ∈ range (yl g b l), yv (yo g b l+q) * ReF R g b (ys g b k+r) (ys g b l+q) else 0) - ((if k = l then 1 else 0 : ℕ):ℝ))^2 else (∑ r ∈ range (yl g b k), yv (yo g b k+r)^2)*((∑ r ∈ range (yl g b l), yv (yo g b l+r)^2)*∑ u ∈ range (yn g b), ∑ v ∈ range (yn g b), if yz g b u = yz g b v then 0 else ReF R g b u v^2)
def cI8 (I : ℕ → ℕ) := ci (I 0) (I 1) (I 2) (I 3) (I 4) (I 5) (I 6) (I 7)
def locF (R : ℕ → ℕ → ℕ → ℕ → ℝ) (g : ℕ) (I : ℕ → ℕ) := ∑ i ∈ range 8, (∑ c ∈ range nO, cI8 (fun m => if i = m then c else I m) * HT (I i) c + ∑ j ∈ range 8, if j < i then ∑ c ∈ range nO, ∑ d ∈ range nO, if cx (oc g (I i)) (oc g c) = cx (oc g (I j)) (oc g d) then cI8 (fun m => if j = m then d else if i = m then c else I m) * R (I i) c (I j) d else 0 else 0) - par 5 * cI8 I
def triF (R : ℕ → ℕ → ℕ → ℕ → ℝ) (g : ℕ) := ∑ a ∈ range nO, ∑ b ∈ range nO, ∑ c ∈ range nO, ∑ d ∈ range nO, if sgn a b c d = 0 then 0 else ∑ p ∈ range nO, ∑ q ∈ range nO, ∑ r ∈ range nO, ∑ s ∈ range nO, if did (sid a b c d) (sid p q r s) = 0 then 0 else ci a b c d p q r s * locF R g fun m => pick m a b c d p q r s
lemma symE {β} (F : ℕ → ℕ → β) (s : ∀ a b, F a b = F b a) (a b) : F (max a b) (min a b) = F a b := by
  rcases le_total a b with h | h <;> simp [h, s a b]
lemma foldE {w i j} (a : i ≤ w) (b : j ≤ w) : ua w (fa w i j) (fb w i j) = max i j ∧ ub w (fa w i j) (fb w i j) = min i j ∧ 2*fa w i j ≤ w ∧ fb w i j ≤ w+1 := by
  unfold ua ub fa fb; split_ifs <;> omega
variable (H : Facts)
include H
lemma prP {i} (h : i < nP) : 0 < ex (xe (px i)) ∧ 0 < ex (xe (py i)) ∧ 0 < za (pz i) := by
  obtain ⟨a,b,c⟩ := H.fpr; obtain ⟨x,y,z⟩ := c i h; /-> a : ∀ e < nE, 0 < ex e;  b : ∀ s < nZ, 0 < za s;  c : ∀ i < nP, xe (px i) < nE ∧ xe (py i) < nE ∧ pz i < nZ;  x : xe (px i) < nE;  y : xe (py i) < nE;  z : pz i < nZ -/ exact ⟨a _ x, a _ y, b _ z⟩
lemma prH {i} (h : i < nP) : H1 (pr i) := by
  obtain ⟨a,b,c⟩ := prP H h; /-> a : 0 < ex (xe (px i));  b : 0 < ex (xe (py i));  c : 0 < za (pz i) -/ exact t3H (mgG _ a) (mgG _ b) (sgG _ c)
lemma SPe {i j} (h : i < nP) (k : j < nP) : SP i j = K (-1) (pr i) (pr j) := by
  obtain ⟨a,b,c⟩ := prP H h; obtain ⟨d,e,f⟩ := prP H k
  --> a : 0 < ex (xe (px i));  b : 0 < ex (xe (py i));  c : 0 < za (pz i);  d : 0 < ex (xe (px j))
  --> e : 0 < ex (xe (py j));  f : 0 < za (pz j)
  rw [pr, pr, K3 _ (mgB _ a) (mgB _ b) (sgB _ c) (mgB _ d) (mgB _ e) (sgB _ f), Kmm _ _ _ a d, Kmm _ _ _ b e, Kss _ _ _ c f]; /-> ⊢ SP i j = kmm (-1) (xn (px i)) (ex (xe (px i))) (xn (px j)) (ex (xe (px j))) * kmm (-1) (xn (py i)) (ex (xe (py i))) (xn (py j)) (ex (xe (py j))) * kss (-1) (za (pz i)) (zc (pz i)) (za (pz j)) (zc (pz j)) -/ rfl
lemma TPe {i j} (h : i < nP) (k : j < nP) : TP i j = TK (pr i) (pr j) := by
  obtain ⟨a,b,c⟩ := prP H h; obtain ⟨d,e,f⟩ := prP H k
  --> a : 0 < ex (xe (px i));  b : 0 < ex (xe (py i));  c : 0 < za (pz i);  d : 0 < ex (xe (px j))
  --> e : 0 < ex (xe (py j));  f : 0 < za (pz j)
  rw [TKe (prH H h) (prH H k), Fin.sum_univ_three]
  --> ⊢ TP i j = ((K (-1)) (dd 0 (pr i))) (dd 0 (pr j)) + ((K (-1)) (dd 1 (pr i))) (dd 1 (pr j)) + ((K (-1)) (dd 2 (pr i))) (dd 2 (pr j))
  simp only [pr, t3D (mgG _ a) (mgG _ b) (sgG _ c), t3D (mgG _ d) (mgG _ e) (sgG _ f)]
  rw [K3, K3, K3, Kmm _ _ _ a d, Kmm _ _ _ b e, Kss _ _ _ c f, Dmm _ _ a d, Dmm _ _ b e, Dss _ _ c f]; rfl
  --> ⊢ BI (mg (xn (px i)) (ex (xe (px i))))
  all_goals with_reducible first | exact mgB _ ‹_› | exact sgB _ ‹_› | exact (mgG _ ‹_›).d | exact (sgG _ ‹_›).d
lemma fpL {m k} (h : m < nF) (l : k < 2) : fp m k < nP := ((H.fbf m h).2.2.2 k l).1
lemma boL {c s} (h : c < 4) (l : s < nb c) : bo c+s < nF := (H.fcl c h s l).1
lemma ocL {g a} (h : g < 3) (l : a < nM g) : oc g a < 4 := ((H.foc g h).2.2 a l).1
lemma bfH {m} (h : m < nF) : H1 (bf m) := H1.lin _ fun _ k => prH H (fpL H h (mem_range.1 k))
lemma orbH {g a} (h : g < 3) (l : a < nM g) : H1 (orb g a) := H1.lin _ fun _ k => bfH H (boL H (ocL H h l) (mem_range.1 k))
lemma orbP {g a} (h : g < 3) (l : a < nM g) : Par (oc g a) (orb g a) := by
  refine Par.lin _ fun s hs => Par.lin _ fun k hk => ?_
  --> s : ℕ;  hs : s < nb (oc g a);  k : ℕ;  hk : k < 2  ⊢ Par (oc g a) (pr (fp (bo (oc g a) + s) k))
  obtain ⟨u,v⟩ := H.fcl _ (ocL H h l) s hs
  --> u : bo (oc g a) + s < nF
  --> v : ∀ k < 2, tx (ft (bo (oc g a) + s)) k % 2 = oc g a % 2 ∧ ty (ft (bo (oc g a) + s)) k % 2 = oc g a / 2 % 2
  obtain ⟨_,_,_,_,x,y⟩ := (H.fbf _ u).2.2.2 k hk
  --> left✝³ : fp (bo (oc g a) + s) k < nP;  left✝² : pz (fp (bo (oc g a) + s) k) = fz (bo (oc g a) + s)
  --> left✝¹ : xe (px (fp (bo (oc g a) + s) k)) = te (ft (bo (oc g a) + s))
  --> left✝ : xe (py (fp (bo (oc g a) + s) k)) = te (ft (bo (oc g a) + s))
  --> x : xn (px (fp (bo (oc g a) + s) k)) = tx (ft (bo (oc g a) + s)) k
  --> y : xn (py (fp (bo (oc g a) + s) k)) = ty (ft (bo (oc g a) + s)) k
  rw [Par, ← (v k hk).1, ← (v k hk).2, ← x, ← y]; simp only [← neg_one_pow_eq_pow_mod_two]
  --> ⊢ (∀ (x : Space), pr (fp (bo (oc g a) + s) k) ((fl 0) x) = (-1) ^ xn (px (fp (bo (oc g a) + s) k)) * pr (fp (bo (oc g a) + s) k) x) ∧ ∀ (x : Space), pr (fp (bo (oc g a) + s) k) ((fl 1) x) = (-1) ^ xn (py (fp (bo (oc g a) + s) k)) * pr (fp (bo (oc g a) + s) k) x
  have this (n a x) : mg n a (-x) = (-1)^n*mg n a x := by rw [mg, neg_sq, neg_pow, mg, mul_assoc]
  constructor <;> intro x <;> simp [pr, t3, fl, this] <;> ring
lemma SGe (g i j) {c} (h : c < 4) : SG g c i j = K (-1) (raw g c i) (raw g c j) := by
  rw [raw, raw, b2, SG]; sc s hs; congr 1; sc t ht; congr 1
  --> s : ℕ;  hs : s < nb c;  t : ℕ;  ht : t < nb c
  --> ⊢ SF (bo c + s) (bo c + t) = ((K (-1)) (bf (bo c + s))) (bf (bo c + t))
  rw [bf, bf, b2, SF]; sc k hk; congr 1; sc l hl; /-> k : ℕ;  hk : k < 2;  l : ℕ;  hl : l < 2  ⊢ hc (ft (bo c + t)) l * SP (fp (bo c + s) k) (fp (bo c + t) l) = hc (ft (bo c + t)) l * ((K (-1)) (pr (fp (bo c + s) k))) (pr (fp (bo c + t) l)) -/ rw [SPe H (fpL H (boL H h hs) hk) (fpL H (boL H h ht) hl)]
lemma gsoO {g c} (hg : g < 3) (h : c < 4) (i) : i < no g c → ∀ j ≤ i, K (-1) (gso g c i) (gso g c j) = if i = j then 1 else 0 := by
  induction i using Nat.strong_induction_on with | _ i ih => ?_
  --> ih : ∀ m < i, m < no g c → ∀ j ≤ m, ((K (-1)) (gso g c m)) (gso g c j) = if m = j then 1 else 0
  intro l
  --> l : i < no g c
  have O : ∀ a < i, ∀ b < i, K (-1) (gso g c a) (gso g c b) = if a = b then 1 else 0 := by
    intro a x b y; rcases le_total b a with z | z
    --> a : ℕ;  x : a < i;  b : ℕ;  y : b < i;  z : b ≤ a
    · exact ih a x (by omega) b z
    --> a : ℕ;  x : a < i;  b : ℕ;  y : b < i;  z : a ≤ b
    · rw [Ks, ih b y (by omega) a z]; /-> ⊢ (if b = a then 1 else 0) = if a = b then 1 else 0 -/ simp [eq_comm]
  have P := H.fgs g hg c h i l
  --> P : 0 < SG g c i i - ∑ j ∈ range i, (∑ t ∈ range (no g c), GS g c j t * SG g c i t) ^ 2
  have e (j) : ∑ t ∈ range (no g c), GS g c j t * SG g c i t = K (-1) (raw g c i) (gso g c j) := by simp only [gso, br, SGe H _ _ _ h]
  simp only [e] at P
  --> P : 0 < SG g c i i - ∑ x ∈ range i, ((K (-1)) (raw g c i)) (gso g c x) ^ 2
  set n := SG g c i i - ∑ j ∈ range i, K (-1) (raw g c i) (gso g c j)^2 with hn
  obtain ⟨v,hv⟩ : ∃ v, v = raw g c i - ∑ j ∈ range i, K (-1) (raw g c i) (gso g c j) • gso g c j := ⟨_,rfl⟩
  have E : gso g c i = (√n)⁻¹ • v := by
    have this (s) : GS g c i s = (√n)⁻¹ * ((if s = i then 1 else 0) - ∑ j ∈ range i, K (-1) (raw g c i) (gso g c j) * GS g c j s) := by
      rw [GS, if_pos l]; simp only [e, ← hn]; push_cast; /-> ⊢ ((if s = i then 1 else 0) - ∑ x ∈ range i, ((K (-1)) (raw g c i)) (gso g c x) * GS g c x s) / √n = (√n)⁻¹ * ((if s = i then 1 else 0) - ∑ x ∈ range i, ((K (-1)) (raw g c i)) (gso g c x) * GS g c x s) -/ ring
    rw [gso]; simp only [this, mul_smul, ← smul_sum]; congr 1
    --> ⊢ ∑ x ∈ range (no g c), ((if x = i then 1 else 0) - ∑ j ∈ range i, ((K (-1)) (raw g c i)) (gso g c j) * GS g c j x) • raw g c x = v
    simp only [sub_smul, sum_sub_distrib, sum_smul, hv]; congr 1
    --> ⊢ ∑ x ∈ range (no g c), (if x = i then 1 else 0) • raw g c x = raw g c i
    · simp [l]
    --> ⊢ ∑ x ∈ range (no g c), ∑ i_1 ∈ range i, (((K (-1)) (raw g c i)) (gso g c i_1) * GS g c i_1 x) • raw g c x = ∑ j ∈ range i, ((K (-1)) (raw g c i)) (gso g c j) • gso g c j
    · rw [sum_comm]; simp only [mul_smul, ← smul_sum]; /-> ⊢ ∑ x ∈ range i, ((K (-1)) (raw g c i)) (gso g c x) • ∑ x_1 ∈ range (no g c), GS g c x x_1 • raw g c x_1 = … -/ rfl
  have Z : ∀ j < i, K (-1) v (gso g c j) = 0 := by
    intro j k; rw [hv]; lin; rw [sum_congr rfl fun a x => by rw [O a (mem_range.1 x) j k]]; /-> j : ℕ;  k : j < i  ⊢ (((K (-1)) (raw g c i)) (gso g c j) - ∑ a ∈ range i, ((K (-1)) (raw g c i)) (gso g c a) * if a = j then 1 else 0) = 0 -/ simp [k]
  intro j k; rcases k.lt_or_eq with k | rfl
  --> j : ℕ;  k✝ : j ≤ i;  k : j < i
  · simp [E, Z j k, k.ne']
  --> j : ℕ
  --> ih : ∀ m < j, m < no g c → ∀ j ≤ m, ((K (-1)) (gso g c m)) (gso g c j) = if m = j then 1 else 0
  --> l : j < no g c;  O : ∀ a < j, ∀ b < j, ((K (-1)) (gso g c a)) (gso g c b) = if a = b then 1 else 0
  --> e : ∀ (j_1 : ℕ), ∑ t ∈ range (no g c), GS g c j_1 t * SG g c j t = ((K (-1)) (raw g c j)) (gso g c j_1)
  --> hn : n = SG g c j j - ∑ j_1 ∈ range j, ((K (-1)) (raw g c j)) (gso g c j_1) ^ 2
  --> hv : v = raw g c j - ∑ j_1 ∈ range j, ((K (-1)) (raw g c j)) (gso g c j_1) • gso g c j_1
  --> E : gso g c j = (√n)⁻¹ • v;  Z : ∀ j_1 < j, ((K (-1)) v) (gso g c j_1) = 0;  k : j ≤ j
  --> ⊢ ((K (-1)) (gso g c j)) (gso g c j) = if j = j then 1 else 0
  have : K (-1) v v = n := by
    nth_rw 2 [hv]; lin; rw [sum_eq_zero fun a x => by rw [Z a (mem_range.1 x), mul_zero], Ks, hv]; /-> ⊢ ((K (-1)) (raw g c j)) (raw g c j - ∑ j_1 ∈ range j, ((K (-1)) (raw g c j)) (gso g c j_1) • gso g c j_1) - 0 = n -/ simp [hn, SGe H _ _ _ h, pow_two]
  simp [E, this]; field_simp; /-> ⊢ n = √n ^ 2 -/ simp [P.le]
lemma orbO {g a b} (h : g < 3) (l : a < nM g) (m : b < nM g) : K (-1) (orb g a) (orb g b) = if a = b then 1 else 0 := by
  by_cases e : oc g a = oc g b; swap
  --> e : ¬oc g a = oc g b
  · rw [(orbP H h l).orth (orbP H h m) (orbH H h l).b (orbH H h m).b (ocL H h l) (ocL H h m) e, if_neg (by rintro rfl; /-> m : a < nM g;  e : ¬oc g a = oc g a  ⊢ False -/ exact e rfl)]
  --> e : oc g a = oc g b
  have this (a) : orb g a = gso g (oc g a) (oi g a) := by
    simp only [orb, gso, raw, Cf, sum_smul, smul_sum, mul_smul]; /-> ⊢ ∑ s ∈ range (nb (oc g a)), ∑ x ∈ range (no g (oc g a)), GS g (oc g a) (oi g a) x • od g (oc g a) x s • bf (bo (oc g a) + s) = ∑ t ∈ range (no g (oc g a)), ∑ x ∈ range (nb (oc g a)), GS g (oc g a) (oi g a) t • od g (oc g a) t x • bf (bo (oc g a) + x) -/ exact sum_comm
  obtain ⟨_,x,y⟩ := (H.foc g h).2.2 a l; obtain ⟨c,z,_⟩ := (H.foc g h).2.2 b m
  --> left✝ : oc g a < 4;  x : oi g a < no g (oc g a)
  --> y : ∀ b < nM g, a = b ∨ oc g a ≠ oc g b ∨ oi g a ≠ oi g b;  c : oc g b < 4
  --> z : oi g b < no g (oc g b);  right✝ : ∀ b_1 < nM g, b = b_1 ∨ oc g b ≠ oc g b_1 ∨ oi g b ≠ oi g b_1
  have q : a = b ↔ oi g a = oi g b := ⟨congrArg _, by have := y b m; /-> this : a = b ∨ oc g a ≠ oc g b ∨ oi g a ≠ oi g b  ⊢ oi g a = oi g b → a = b -/ omega⟩
  rw [this, this, e]; rw [e] at x; simp only [q]
  --> x : oi g a < no g (oc g b)
  --> ⊢ ((K (-1)) (gso g (oc g b) (oi g a))) (gso g (oc g b) (oi g b)) = if oi g a = oi g b then 1 else 0
  rcases le_total (oi g b) (oi g a) with k | k
  --> k : oi g b ≤ oi g a
  · exact gsoO H h c _ x _ k
  --> k : oi g a ≤ oi g b
  · rw [Ks, gsoO H h c _ z _ k]; /-> ⊢ (if oi g b = oi g a then 1 else 0) = if oi g a = oi g b then 1 else 0 -/ simp [eq_comm]
lemma orbC {g a} (h : g < 3) (l : a < nM g) : orb g a = ∑ i ∈ range nP, Co g a i • pr i := by
  simp only [Co, sum_smul, mul_smul, orb]; rw [sum_comm]; sc s hs; rw [← smul_sum, sum_comm, bf]; congr 1; sc k hk
  --> s : ℕ;  hs : s < nb (oc g a);  k : ℕ;  hk : k < 2
  --> ⊢ hc (ft (bo (oc g a) + s)) k • pr (fp (bo (oc g a) + s) k) = ∑ x ∈ range nP, (if fp (bo (oc g a) + s) k = x then hc (ft (bo (oc g a) + s)) k else 0) • pr x
  simp [fpL H (boL H (ocL H h l) hs) hk]
lemma RRz {g a c b d} (h : g < 3) (ha : a < nM g) (hc : c < nM g) (hb : b < nM g) (hd : d < nM g) (n : cx (oc g a) (oc g c) ≠ cx (oc g b) (oc g d)) : RR g a c b d = 0 := by
  simp [RR, KRe, ((orbP H h ha).mul (orbP H h hc)).orth ((orbP H h hb).mul (orbP H h hd)) ((orbH H h ha).b.mul (orbH H h hc).b) ((orbH H h hb).b.mul (orbH H h hd).b) (cx4 _ _) (cx4 _ _) n]
lemma triE {β} (F : ℕ → ℕ → β) (s : ∀ a b, F a b = F b a) {a b} (x : a < 128) (y : b < 128) : F (ta (tri a b)) (tb (tri a b)) = F a b := by
  rw [(H.ftri a x b y).1, (H.ftri a x b y).2, symE F s]
lemma pr4 (t) {a b c d} (ha : a < nP) (hb : b < nP) (hc : c < nP) (hd : d < nP) : K t (pr a*pr b) (pr c*pr d) =
    kmm t (xn (px a)+xn (px b)) (ex (xe (px a))+ex (xe (px b))) (xn (px c)+xn (px d)) (ex (xe (px c))+ex (xe (px d))) *
    kmm t (xn (py a)+xn (py b)) (ex (xe (py a))+ex (xe (py b))) (xn (py c)+xn (py d)) (ex (xe (py c))+ex (xe (py d))) *
    (pf (za (pz a)) (zc (pz a)) (za (pz b)) (zc (pz b)) * pf (za (pz c)) (zc (pz c)) (za (pz d)) (zc (pz d)) * kss t (za (pz a)+za (pz b)) (pm (za (pz a)) (zc (pz a)) (za (pz b)) (zc (pz b))) (za (pz c)+za (pz d)) (pm (za (pz c)) (zc (pz c)) (za (pz d)) (zc (pz d)))) := by
  have e {a b} (ha : a < nP) (hb : b < nP) : pr a*pr b = pf (za (pz a)) (zc (pz a)) (za (pz b)) (zc (pz b)) • t3 (mg (xn (px a)+xn (px b)) (ex (xe (px a))+ex (xe (px b)))) (mg (xn (py a)+xn (py b)) (ex (xe (py a))+ex (xe (py b)))) (sg (za (pz a)+za (pz b)) (pm (za (pz a)) (zc (pz a)) (za (pz b)) (zc (pz b)))) := by
    ext x; simp only [Pi.smul_apply, Pi.mul_apply, pr, t3, smul_eq_mul, mul_left_comm (pf _ _ _ _), ← mgM]
    --> x : Space  ⊢ (long)
    rw [← sgM (add_pos (prP H ha).2.2 (prP H hb).2.2)]; ring
  obtain ⟨_,_,_⟩ := prP H ha; obtain ⟨_,_,_⟩ := prP H hb; obtain ⟨_,_,_⟩ := prP H hc; obtain ⟨_,_,_⟩ := prP H hd
  --> left✝⁷ : 0 < ex (xe (px a));  left✝⁶ : 0 < ex (xe (py a));  right✝³ : 0 < za (pz a)
  --> left✝⁵ : 0 < ex (xe (px b));  left✝⁴ : 0 < ex (xe (py b));  right✝² : 0 < za (pz b)
  --> left✝³ : 0 < ex (xe (px c));  left✝² : 0 < ex (xe (py c));  right✝¹ : 0 < za (pz c)
  --> left✝¹ : 0 < ex (xe (px d));  left✝ : 0 < ex (xe (py d));  right✝ : 0 < za (pz d)
  rw [e ha hb, e hc hd]; lin; rw [K3 _ (mgB _ _) (mgB _ _) (sgB _ _) (mgB _ _) (mgB _ _) (sgB _ _), Kmm, Kmm, Kss]; ring
  --> ⊢ 0 < za (pz a) + za (pz b)
  all_goals positivity
lemma rcE {g a b} (h : g < 3) (x : a < nM g) (y : b < nM g) : rc g (tri a b) = cx (oc g a) (oc g b) :=
  triE H (fun a b => cx (oc g a) (oc g b)) (fun _ _ => cxs _ _) (x.trans (H.foc g h).2.1) (y.trans (H.foc g h).2.1)
lemma stage {g a b} (h : g < 3) (x : a < nM g) (y : b < nM g) (L : (Space → ℝ) →ₗ[ℝ] ℝ) (T U : ℕ → ℝ)
    (hT : ∀ m < nF, ∀ n < nF, pp m n ≤ np (cx (oc g a) (oc g b)) ∧ qa (cx (oc g a) (oc g b)) (pp m n) = max m n ∧ qb (cx (oc g a) (oc g b)) (pp m n) = min m n → T (pp m n) = L (bf m*bf n))
    (hU : ∀ q, qc g q = cx (oc g a) (oc g b) → U q = ∑ s ∈ range (nb (oc g (qo g q))), Cf g (qo g q) s * T (pp (bo (oc g (qo g q))+s) (qf g q))) :
    ∑ s ∈ range (nb (oc g (tb (tri a b)))), Cf g (tb (tri a b)) s * U (qid g (ta (tri a b)) (bo (oc g (tb (tri a b)))+s)) = L (orb g a*orb g b) := by
  obtain ⟨u,v⟩ := H.ftri a (x.trans (H.foc g h).2.1) b (y.trans (H.foc g h).2.1)
  --> u : ta (tri a b) = max a b;  v : tb (tri a b) = min a b
  rw [u, v, ← symE (fun a b => orb g a*orb g b) (fun _ _ => mul_comm _ _) a b]
  --> ⊢ ∑ s ∈ range (nb (oc g (min a b))), Cf g (min a b) s * U (qid g (max a b) (bo (oc g (min a b)) + s)) = L (orb g (max a b) * orb g (min a b))
  rw [← symE (fun a b => cx (oc g a) (oc g b)) (fun _ _ => cxs _ _) a b] at hT hU
  --> hT : ∀ m < nF, ∀ n < nF, pp m n ≤ np (cx (oc g (max a b)) (oc g (min a b))) ∧ qa (cx (oc g (max a b)) (oc g (min a b))) (pp m n) = max m n ∧ qb (cx (oc g (max a b)) (oc g (min a b))) (pp m n) = min m n → T (pp m n) = L (bf m * bf n)
  --> hU : ∀ (q : ℕ), qc g q = cx (oc g (max a b)) (oc g (min a b)) → …
  obtain ⟨p,q,r⟩ : max a b < nM g ∧ min a b < nM g ∧ min a b < max a b+1 := by omega
  generalize max a b = A at *; generalize min a b = B at *
  --> A : ℕ;  u : ta (tri a b) = A;  p : A < nM g;  B : ℕ;  v : tb (tri a b) = B;  q : B < nM g
  --> hT : ∀ m < nF, ∀ n < nF, pp m n ≤ np (cx (oc g A) (oc g B)) ∧ qa (cx (oc g A) (oc g B)) (pp m n) = max m n ∧ qb (cx (oc g A) (oc g B)) (pp m n) = min m n → T (pp m n) = L (bf m * bf n)
  --> hU : ∀ (q : ℕ), qc g q = cx (oc g A) (oc g B) → …;  r : B < A + 1
  --> ⊢ ∑ s ∈ range (nb (oc g B)), Cf g B s * U (qid g A (bo (oc g B) + s)) = L (orb g A * orb g B)
  nth_rw 2 [orb]; simp only [mul_sum, mul_smul_comm, br]; sc s hs; congr 1
  --> s : ℕ;  hs : s < nb (oc g B)  ⊢ U (qid g A (bo (oc g B) + s)) = L (orb g A * bf (bo (oc g B) + s))
  obtain ⟨i,j,k⟩ := H.fq g h A p B r s hs
  --> i : qo g (qid g A (bo (oc g B) + s)) = A;  j : qf g (qid g A (bo (oc g B) + s)) = bo (oc g B) + s
  --> k : qc g (qid g A (bo (oc g B) + s)) = cx (oc g A) (oc g B)
  rw [hU _ k, i, j, orb]; simp only [sum_mul, smul_mul_assoc, br]; sc t ht
  --> t : ℕ;  ht : t < nb (oc g A)
  --> ⊢ Cf g A t * T (pp (bo (oc g A) + t) (bo (oc g B) + s)) = Cf g A t * L (bf (bo (oc g A) + t) * bf (bo (oc g B) + s))
  rw [hT _ (boL H (ocL H h p) ht) _ (boL H (ocL H h q) hs) (H.fpp _ (ocL H h p) _ (ocL H h q) t ht s hs)]
lemma BigE {g} (h : g < 3) : ∃ R : ℕ → ℕ → ℕ → ℕ → ℝ, (∀ a < nM g, ∀ c < nM g, ∀ b < nM g, ∀ d < nM g, R a c b d = RR g a c b d) ∧
    Big g = if g < 2 then ∑ s ∈ range 2, ∑ c ∈ range 4, frobG R g (4*s+c) else triF R g := by
  delta Big; extract_lets J Tr0 Tr Z0 ZP ZQ Z1 Z E0 E1 E2 E h1 h2 h3 h4 R
  --> J Tr0 : ℕ → ℕ → ℕ → ℕ → ℕ → ℝ;  Tr Z0 ZP ZQ Z1 Z : ℕ → ℕ → ℕ → ℝ;  E0 E1 : ℕ → ℕ → ℕ → ℕ → ℝ
  --> E2 E : ℕ → ℕ → ℕ → ℝ;  h1 h2 h3 h4 : ℕ → ℕ → ℝ;  R : ℕ → ℕ → ℕ → ℕ → ℝ;  frob✝ : ℕ → ℝ
  --> loc✝ : ℕ → ℕ → ℕ → ℕ → ℕ → ℕ → ℕ → ℕ → ℝ
  --> ⊢ ∃ R, … ∧ (if g < 2 then ∑ s ∈ range 2, ∑ c ∈ range 4, frob✝ (4 * s + c) else ∑ i0 ∈ range nO, ∑ i1 ∈ range nO, ∑ i2 ∈ range nO, ∑ i3 ∈ range nO, if sgn i0 i1 i2 i3 = 0 then 0 else ∑ i4 ∈ range nO, ∑ i5 ∈ range nO, ∑ i6 ∈ range nO, ∑ i7 ∈ range nO, if did (sid i0 i1 i2 i3) (sid i4 i5 i6 i7) = 0 then 0 else ci i0 i1 i2 i3 i4 i5 i6 i7 * loc✝ i0 i1 i2 i3 i4 i5 i6 i7) = …
  refine ⟨R, ?_, rfl⟩
  --> ⊢ ∀ a < nM g, ∀ c < nM g, ∀ b < nM g, ∀ d < nM g, R a c b d = RR g a c b d
  have ext {a b} (x : a < 128) (y : b < 128) := triE H (fun a b => ex a+ex b) (fun _ _ => add_comm _ _) x y
  --> ext : ∀ {a b : ℕ}, a < 128 → b < 128 → ex (ta (tri a b)) + ex (tb (tri a b)) = ex a + ex b
  have zat {a b} (x : a < 128) (y : b < 128) := triE H (fun a b => za a+za b) (fun _ _ => add_comm _ _) x y
  --> zat : ∀ {a b : ℕ}, a < 128 → b < 128 → za (ta (tri a b)) + za (tb (tri a b)) = za a + za b
  have pft {a b} (x : a < 128) (y : b < 128) := triE H (fun a b => pf (za a) (zc a) (za b) (zc b)) (fun _ _ => by unfold pf; congr 1; ring) x y
  --> pft : ∀ {a b : ℕ}, a < 128 → b < 128 → pf (za (ta (tri a b))) (zc (ta (tri a b))) (za (tb (tri a b))) (zc (tb (tri a b))) = pf (za a) (zc a) (za b) (zc b)
  have pmt {a b} (x : a < 128) (y : b < 128) := triE H (fun a b => pm (za a) (zc a) (za b) (zc b)) (fun _ _ => by unfold pm; ring) x y
  --> pmt : ∀ {a b : ℕ}, a < 128 → b < 128 → pm (za (ta (tri a b))) (zc (ta (tri a b))) (za (tb (tri a b))) (zc (tb (tri a b))) = pm (za a) (zc a) (za b) (zc b)
  have sk (a b c : ℝ) : (if a = 0 ∨ b = 0 then 0 else a*b*c) = a*b*c := by split_ifs with k; rw [mul_eq_zero.2 k, zero_mul]; /-> k : ¬(a = 0 ∨ b = 0)  ⊢ a * b * c = a * b * c -/ rfl
  have ts (a b) : tri a b = tri b a := by simp only [tri, max_comm, min_comm]
  have Zs (k p q) : Z0 p q k = Z0 q p k := by
    have this (t a c b d) : kss t a c b d = kss t b d a c := by simp only [kss, add_comm a b, mul_comm a b, sub_sq_comm c d]
    simp only [Z0]; rw [this]; /-> ⊢ zpf p * zpf q * kss (kt g k) (za (ta q) + za (tb q)) (zpm q) (za (ta p) + za (tb p)) (zpm p) = zpf q * zpf p * kss (kt g k) (za (ta q) + za (tb q)) (zpm q) (za (ta p) + za (tb p)) (zpm p) -/ ring
  have e1 {a b c d} (ha : a < nF) (hb : b < nF) (hc : c < nF) (hd : d < nF) : E1 a b c d = KR g (bf a*bf b) (bf c*bf d) := by
    have z {a} (ha : a < nF) : fz a < nZ := by
      obtain ⟨x,y,_⟩ := (H.fbf a ha).2.2.2 0 (by simp); /-> x : fp a 0 < nP;  y : pz (fp a 0) = fz a;  right✝ : xe (px (fp a 0)) = te (ft a) ∧ xe (py (fp a 0)) = te (ft a) ∧ xn (px (fp a 0)) = tx (ft a) 0 ∧ xn (py (fp a 0)) = ty (ft a) 0 -/ exact y ▸ (H.fpr.2.2 _ x).2.2
    obtain ⟨f1,f2,_⟩ := foldE (H.fwz _ ha _ hb) (H.fwz _ hc _ hd)
    --> f1 : ua wZ (fa wZ (tri (fz a) (fz b)) (tri (fz c) (fz d))) (fb wZ (tri (fz a) (fz b)) (tri (fz c) (fz d))) = max (tri (fz a) (fz b)) (tri (fz c) (fz d))
    --> f2 : ub wZ (fa wZ (tri (fz a) (fz b)) (tri (fz c) (fz d))) (fb wZ (tri (fz a) (fz b)) (tri (fz c) (fz d))) = min (tri (fz a) (fz b)) (tri (fz c) (fz d))
    --> right✝ : 2 * fa wZ (tri (fz a) (fz b)) (tri (fz c) (fz d)) ≤ wZ ∧ fb wZ (tri (fz a) (fz b)) (tri (fz c) (fz d)) ≤ wZ + 1
    have z1 {p q} (x : p ≤ wZ) (y : q ≤ wZ) (k) : Z1 p q k = Z0 p q k := by
      simp only [Z1, Z0, ZP, ZQ, H.fze p (by omega), H.fze q (by omega), kss, ksP, ksQ]; split_ifs <;> rfl
    obtain ⟨a1,a2,a3,a4⟩ := H.fbf a ha; obtain ⟨b1,b2,b3,b4⟩ := H.fbf b hb; obtain ⟨c1,c2,c3,c4⟩ := H.fbf c hc; obtain ⟨d1,d2,d3,d4⟩ := H.fbf d hd
    --> a1 : ft a < 128;  a2 : fz a < 128;  a3 : te (ft a) < 128
    --> a4 : ∀ k < 2, fp a k < nP ∧ pz (fp a k) = fz a ∧ xe (px (fp a k)) = te (ft a) ∧ xe (py (fp a k)) = te (ft a) ∧ xn (px (fp a k)) = tx (ft a) k ∧ xn (py (fp a k)) = ty (ft a) k
    --> b1 : ft b < 128;  b2 : fz b < 128;  b3 : te (ft b) < 128
    --> b4 : ∀ k < 2, fp b k < nP ∧ pz (fp b k) = fz b ∧ xe (px (fp b k)) = te (ft b) ∧ xe (py (fp b k)) = te (ft b) ∧ xn (px (fp b k)) = tx (ft b) k ∧ xn (py (fp b k)) = ty (ft b) k
    --> c1 : ft c < 128;  c2 : fz c < 128;  c3 : te (ft c) < 128
    --> c4 : ∀ k < 2, fp c k < nP ∧ pz (fp c k) = fz c ∧ xe (px (fp c k)) = te (ft c) ∧ xe (py (fp c k)) = te (ft c) ∧ xn (px (fp c k)) = tx (ft c) k ∧ xn (py (fp c k)) = ty (ft c) k
    --> d1 : ft d < 128;  d2 : fz d < 128;  d3 : te (ft d) < 128
    --> d4 : ∀ k < 2, fp d k < nP ∧ pz (fp d k) = fz d ∧ xe (px (fp d k)) = te (ft d) ∧ xe (py (fp d k)) = te (ft d) ∧ xn (px (fp d k)) = tx (ft d) k ∧ xn (py (fp d k)) = ty (ft d) k
    simp only [E1, E0, KRe, Z, Tr, f1, f2, z1 (max_le (H.fwz _ ha _ hb) (H.fwz _ hc _ hd)) (min_le_of_left_le (H.fwz _ ha _ hb))]; sc k hk
    --> k : ℕ;  hk : k < nk g
    --> ⊢ kc g k * Tr0 (ta (tri (ft a) (ft b))) (tb (tri (ft a) (ft b))) (ta (tri (ft c) (ft d))) (tb (tri (ft c) (ft d))) k * Z0 (max (tri (fz a) (fz b)) (tri (fz c) (fz d))) (min (tri (fz a) (fz b)) (tri (fz c) (fz d))) k = kc g k * ((K (kt g k)) (bf a * bf b)) (bf c * bf d)
    rw [symE (fun p q => Z0 p q k) (Zs k), triE H (fun a b => Tr0 a b _ _ k) _ a1 b1, triE H (fun c d => Tr0 _ _ c d k) _ c1 d1]
    rotate_left
    --> ⊢ ∀ (a_1 b_1 : ℕ), Tr0 (ft a) (ft b) a_1 b_1 k = Tr0 (ft a) (ft b) b_1 a_1 k
    · intro x y; simp only [Tr0, sk, ts (te x) (te y), sum_range_succ, sum_range_zero]; /-> x y : ℕ  ⊢ (long) -/ ring
    --> ⊢ ∀ (a b : ℕ), Tr0 a b (ta (tri (ft c) (ft d))) (tb (tri (ft c) (ft d))) k = Tr0 b a (ta (tri (ft c) (ft d))) (tb (tri (ft c) (ft d))) k
    · intro x y; simp only [Tr0, sk, ts (te x) (te y), sum_range_succ, sum_range_zero]; ring
    --> ⊢ kc g k * Tr0 (ft a) (ft b) (ft c) (ft d) k * Z0 (tri (fz a) (fz b)) (tri (fz c) (fz d)) k = …
    rw [mul_assoc]; congr 1
    --> ⊢ Tr0 (ft a) (ft b) (ft c) (ft d) k * … = …
    have m (a b) : bf a*bf b = ∑ p ∈ range 2 ×ˢ range 2, (Numerics.hc (ft a) p.1*Numerics.hc (ft b) p.2) • (pr (fp a p.1)*pr (fp b p.2)) := by
      simp only [bf, sum_mul_sum, sum_product, smul_mul_smul_comm]
    rw [m, m, _root_.b2]; simp only [Tr0, sk]; simp only [sum_product, mul_sum, sum_mul]; sc i hi; sc j hj; sc u hu; sc v hv
    --> i : ℕ;  hi : i < 2;  j : ℕ;  hj : j < 2;  u : ℕ;  hu : u < 2;  v : ℕ;  hv : v < 2  ⊢ (long)
    rw [pr4 H _ (a4 i hi).1 (b4 j hj).1 (c4 u hu).1 (d4 v hv).1]
    simp only [a4 i hi, b4 j hj, c4 u hu, d4 v hv, J, Z0, zpf, zpm, ext a3 b3, ext c3 d3, zat a2 b2, zat c2 d2, pft a2 b2, pft c2 d2, pmt a2 b2, pmt c2 d2, mul_assoc]
  have bs := symE (fun a b => bf a*bf b) (fun _ _ => mul_comm _ _)
  --> bs : ∀ (a b : ℕ), bf (max a b) * bf (min a b) = bf a * bf b
  intro a ha c hc b hb d hd
  --> a : ℕ;  ha : a < nM g;  c : ℕ;  hc : c < nM g;  b : ℕ;  hb : b < nM g;  d : ℕ;  hd : d < nM g
  simp only [R, h4, rcE H h ha hc, rcE H h hb hd]; split_ifs with e; swap
  --> e : ¬cx (oc g a) (oc g c) = cx (oc g b) (oc g d)  ⊢ 0 = RR g a c b d
  · exact (RRz H h ha hc hb hd e).symm
  --> e : cx (oc g a) (oc g c) = cx (oc g b) (oc g d)
  --> ⊢ ∑ s ∈ range (nb (oc g (tb (tri b d)))), Cf g (tb (tri b d)) s * h3 (tri a c) (qid g (ta (tri b d)) (bo (oc g (tb (tri b d))) + s)) = RR g a c b d
  refine stage H h hb hd (KR g _) (h2 (tri a c)) (h3 (tri a c)) ?_ fun q k => by simp only [h3, rcE H h ha hc, e, k, if_true]
  --> ⊢ ∀ m < nF, ∀ n < nF, pp m n ≤ np (cx (oc g b) (oc g d)) ∧ qa (cx (oc g b) (oc g d)) (pp m n) = max m n ∧ qb (cx (oc g b) (oc g d)) (pp m n) = min m n → h2 (tri a c) (pp m n) = ((KR g) (orb g a * orb g c)) (bf m * bf n)
  rw [← e]; intro m hm n hn ⟨p1,p2,p3⟩; rw [KRs]
  --> m : ℕ;  hm : m < nF;  n : ℕ;  hn : n < nF;  p1 : pp m n ≤ np (cx (oc g a) (oc g c))
  --> p2 : qa (cx (oc g a) (oc g c)) (pp m n) = max m n;  p3 : qb (cx (oc g a) (oc g c)) (pp m n) = min m n
  --> ⊢ h2 (tri a c) (pp m n) = ((KR g) (bf m * bf n)) (orb g a * orb g c)
  refine stage H h ha hc (KR g _) (fun j => E (cx (oc g a) (oc g c)) (fa (np (cx (oc g a) (oc g c))) (pp m n) j) (fb (np (cx (oc g a) (oc g c))) (pp m n) j)) (h1 (pp m n)) ?_ fun q k => by simp only [h1, k, p1, if_true]
  --> ⊢ ∀ m_1 < nF, ∀ n_1 < nF, pp m_1 n_1 ≤ np (cx (oc g a) (oc g c)) ∧ qa (cx (oc g a) (oc g c)) (pp m_1 n_1) = max m_1 n_1 ∧ qb (cx (oc g a) (oc g c)) (pp m_1 n_1) = min m_1 n_1 → E (cx (oc g a) (oc g c)) (fa (np (cx (oc g a) (oc g c))) (pp m n) (pp m_1 n_1)) (fb (np (cx (oc g a) (oc g c))) (pp m n) (pp m_1 n_1)) = ((KR g) (bf m * bf n)) (bf m_1 * bf n_1)
  intro u hu v hv ⟨q1,q2,q3⟩
  --> u : ℕ;  hu : u < nF;  v : ℕ;  hv : v < nF;  q1 : pp u v ≤ np (cx (oc g a) (oc g c))
  --> q2 : qa (cx (oc g a) (oc g c)) (pp u v) = max u v;  q3 : qb (cx (oc g a) (oc g c)) (pp u v) = min u v
  --> ⊢ E (cx (oc g a) (oc g c)) (fa (np (cx (oc g a) (oc g c))) (pp m n) (pp u v)) (fb (np (cx (oc g a) (oc g c))) (pp m n) (pp u v)) = ((KR g) (bf m * bf n)) (bf u * bf v)
  obtain ⟨f1,f2,f3⟩ := foldE p1 q1
  --> f1 : ua (np (cx (oc g a) (oc g c))) (fa (np (cx (oc g a) (oc g c))) (pp m n) (pp u v)) (fb (np (cx (oc g a) (oc g c))) (pp m n) (pp u v)) = max (pp m n) (pp u v)
  --> f2 : ub (np (cx (oc g a) (oc g c))) (fa (np (cx (oc g a) (oc g c))) (pp m n) (pp u v)) (fb (np (cx (oc g a) (oc g c))) (pp m n) (pp u v)) = min (pp m n) (pp u v)
  --> f3 : 2 * fa (np (cx (oc g a) (oc g c))) (pp m n) (pp u v) ≤ np (cx (oc g a) (oc g c)) ∧ fb (np (cx (oc g a) (oc g c))) (pp m n) (pp u v) ≤ np (cx (oc g a) (oc g c)) + 1
  simp only [E, if_pos f3, f1, f2]
  --> ⊢ E2 (cx (oc g a) (oc g c)) (max (pp m n) (pp u v)) (min (pp m n) (pp u v)) = …
  rcases le_total (pp m n) (pp u v) with l | l
  --> l : pp m n ≤ pp u v
  · simp only [max_eq_right l, min_eq_left l, E2, p2, p3, q2, q3]; /-> ⊢ E1 (max u v) (min u v) (max m n) (min m n) = ((KR g) (bf m * bf n)) (bf u * bf v) -/ rw [e1, bs, bs, KRs] <;> omega
  --> l : pp u v ≤ pp m n
  · simp only [max_eq_left l, min_eq_right l, E2, p2, p3, q2, q3]; /-> ⊢ E1 (max m n) (min m n) (max u v) (min u v) = ((KR g) (bf m * bf n)) (bf u * bf v) -/ rw [e1, bs, bs] <;> omega
end
end
section
open MeasureTheory Numerics Finset Real
noncomputable section
set_option maxHeartbeats 1000000
set_option maxRecDepth 10000
def nuc (n : ℕ) : Space := !₂[0,0,nz n]
lemma nucN (x : Space) (n) : ‖x-nuc n‖^2 = (x 0-0)^2+(x 1-0)^2+(x 2-nz n)^2 := by simp [n3, nuc]
def VV (g : ℕ) (x : Space) := ∑ n ∈ range 3, nq n * gs g (‖x-nuc n‖^2)
lemma nqP (n) : 0 ≤ nq n := by unfold nq; /-> ⊢ 0 ≤ if n = 2 then 1 else 6 -/ positivity
def zv (s : ℕ) (t : ℝ) := ∑ n ∈ range 3, (nq n*pf (za s) (zc s) t (nz n)) • sg (za s+t) (pm (za s) (zc s) t (nz n))
def pv3 (i : ℕ) (t : ℝ) := t3 (mg (xn (px i)) (ex (xe (px i))+t)) (mg (xn (py i)) (ex (xe (py i))+t)) (zv (pz i) t)
lemma zvB {s t} (h : 0 < za s+t) : BI (zv s t) := BI.lin _ fun _ _ => sgB _ h
def vb (j : ℕ) := ∑ k ∈ range (vn j), vc j k • pv3 (j%nP) (kt 3 k)
def bs (i : ℕ) := if i < nB then cell i else vb (i-nB)
def inB (i : ℕ) (x : ℕ → ℝ) := ∀ d < 3, lo i d < x d ∧ x d ≤ hi i d
def co (x : Space) (d : ℕ) := if d = 0 then x 0 else if d = 1 then x 1 else x 2
lemma inBe (i x) : inB i (co x) ↔ (lo i 0 < x 0 ∧ x 0 ≤ hi i 0) ∧ (lo i 1 < x 1 ∧ x 1 ≤ hi i 1) ∧ (lo i 2 < x 2 ∧ x 2 ≤ hi i 2) :=
  ⟨fun h => ⟨h 0 (by simp), h 1 (by simp), h 2 (by simp)⟩, fun ⟨a,b,c⟩ d h => by interval_cases d; /-> h : 0 < 3  ⊢ lo i 0 < co x 0 ∧ co x 0 ≤ hi i 0 -/ exacts [a,b,c]⟩
open Classical in
lemma cellE (i x) : cell i x = if inB i (co x) then 1 else 0 := by
  simp only [inBe, cell, t3, ind, Set.indicator, Set.mem_Ioc, ite_zero_mul_ite_zero, mul_one]
def rk (f g : Space → ℝ) : (Space → ℝ) →ₗ[ℝ] (Space → ℝ) →ₗ[ℝ] ℝ := (K (-1) f).smulRight (K (-1) g)
def fr (n : ℕ) (A : ℕ → ℕ → ℝ) (f : ℕ → Space → ℝ) := ∑ a ∈ range n, ∑ b ∈ range n, A a b • rk (f a) (f b)
lemma frE (n A f u v) : fr n A f u v = ∑ a ∈ range n, ∑ b ∈ range n, K (-1) (f a) u * A a b * K (-1) (f b) v := by
  unfold fr; lin; sc a h; sc b k; simp only [rk, LinearMap.smulRight_apply]; lin; /-> a : ℕ;  h : a < n;  b : ℕ;  k : b < n  ⊢ A a b * (((K (-1)) (f a)) u * ((K (-1)) (f b)) v) = ((K (-1)) (f a)) u * A a b * ((K (-1)) (f b)) v -/ ring
lemma frS (n) {A} (s : ∀ a b, A a b = A b a) (f u v) : fr n A f u v = fr n A f v u := by
  rw [frE, frE, sum_comm]; sc a h; sc b k; rw [s]; /-> a : ℕ;  h : a < n;  b : ℕ;  k : b < n  ⊢ ((K (-1)) (f b)) u * A a b * ((K (-1)) (f a)) v = ((K (-1)) (f a)) v * A a b * ((K (-1)) (f b)) u -/ ring
def GK' := GK - fr nP ZS pr
lemma ZSs (a b) : ZS a b = ZS b a := by simp only [ZS, max_comm, min_comm]
lemma GKs (f g) : GK' f g = GK' g f := by simp [GK', GK, frS nP ZSs pr f g, Ks _ f g]
lemma BKs (f g) : BK f g = BK g f := by simp [BK, TKs f g, Ks _ f g]
lemma XZe (t i j k l) : XZ0 t i j k l = ∑ m ∈ range 3, vf i k m*∑ n ∈ range 3, vf j l n*kss (gt t) (za i+kt 3 k) (vm i k m) (za j+kt 3 l) (vm j l n) := by
  simp only [XZ0, XZ2, mul_sum]; sc m h; sc n h; unfold kss ksP ksQ; /-> m : ℕ;  h✝ : m < 3;  n : ℕ;  h : n < 3  ⊢ (long) -/ split_ifs <;> ac_rfl
variable (H : Facts)
include H
lemma gsb {g} (h : g < 7) : ∃ C, ∀ r : ℝ, ‖gs g (r^2)‖ ≤ C :=
  ⟨_, fun r => norm_sum_le_of_le _ fun k l => norm_mul_le_of_le le_rfl (exb (gerrB H h k l) r)⟩
lemma gsB {α} [MeasureSpace α] {g} (h : g < 7) {f r : α → ℝ} (a : BI f) (m : Measurable r) : BI fun x => gs g (r x^2) * f x := by
  simpa only [mul_comm] using a.mulb (g := fun x => gs g (r x^2)) (by unfold gs; fun_prop) ((gsb H h).imp fun _ k _ => k _)
lemma VB {g f} (h : g < 7) (a : BI f) : BI (VV g*f) := by
  simp only [Pi.mul_def, VV, sum_mul, mul_assoc]; /-> ⊢ BI fun i => ∑ x ∈ range 3, nq x * (gs g (‖i - nuc x‖ ^ 2) * f i) -/ exact BI.sum _ fun n => (gsB H h a (by fun_prop)).cmul _
lemma Vpr {g i} (h : g < 7) (l : i < nP) : VV g*pr i = ∑ k ∈ range (nk g), kc g k • pv3 i (kt g k) := by
  ext x; simp only [Pi.mul_apply, VV, gs, Finset.sum_apply, Pi.smul_apply, smul_eq_mul, pv3, t3, zv, mul_sum, sum_mul]
  --> x : Space
  --> ⊢ ∑ x_1 ∈ range 3, ∑ i_1 ∈ range (nk g), nq x_1 * (kc g i_1 * rexp (-kt g i_1 * ‖x - nuc x_1‖ ^ 2)) * pr i x = ∑ x_1 ∈ range (nk g), ∑ i_1 ∈ range 3, kc g x_1 * (mg (xn (px i)) (ex (xe (px i)) + kt g x_1) (x.ofLp 0) * (mg (xn (py i)) (ex (xe (py i)) + kt g x_1) (x.ofLp 1) * (nq i_1 * pf (za (pz i)) (zc (pz i)) (kt g x_1) (nz i_1) * sg (za (pz i) + kt g x_1) (pm (za (pz i)) (zc (pz i)) (kt g x_1) (nz i_1)) (x.ofLp 2))))
  rw [sum_comm]; sc k hk; sc n hn
  --> k : ℕ;  hk : k < nk g;  n : ℕ;  hn : n < 3
  --> ⊢ nq n * (kc g k * rexp (-kt g k * ‖x - nuc n‖ ^ 2)) * pr i x = kc g k * (mg (xn (px i)) (ex (xe (px i)) + kt g k) (x.ofLp 0) * (mg (xn (py i)) (ex (xe (py i)) + kt g k) (x.ofLp 1) * (nq n * pf (za (pz i)) (zc (pz i)) (kt g k) (nz n) * sg (za (pz i) + kt g k) (pm (za (pz i)) (zc (pz i)) (kt g k) (nz n)) (x.ofLp 2))))
  rw [mul_assoc (nq n) (pf _ _ _ _), ← sgM (add_pos_of_pos_of_nonneg (prP H l).2.2 (gerrB H h k (mem_range.2 hk))), nucN]
  --> ⊢ nq n * (kc g k * rexp (-kt g k * ((x.ofLp 0 - 0) ^ 2 + (x.ofLp 1 - 0) ^ 2 + (x.ofLp 2 - nz n) ^ 2))) * pr i x = kc g k * (… * (… * (nq n * (sg (za (pz i)) (zc (pz i)) (x.ofLp 2) * sg (kt g k) (nz n) (x.ofLp 2)))))
  simp only [pr, t3, mg, sg, sub_zero, neg_add, add_mul, mul_add, exp_add]; ring
lemma pvP {i t} (l : i < nP) (h : 0 ≤ t) : 0 < ex (xe (px i))+t ∧ 0 < ex (xe (py i))+t ∧ 0 < za (pz i)+t := by
  obtain ⟨_,_,_⟩ := prP H l; /-> left✝¹ : 0 < ex (xe (px i));  left✝ : 0 < ex (xe (py i));  right✝ : 0 < za (pz i) -/ refine ⟨?_,?_,?_⟩ <;> positivity
lemma HTe {a b} (x : a < nM 2) (y : b < nM 2) : HT a b = (1/2+32*eps)*TK (orb 2 a) (orb 2 b) - K (-1) (VV 4*orb 2 a) (orb 2 b) := by
  change _ = ((1/2+32*eps) • TK - (K (-1)).comp (LinearMap.mulLeft ℝ (VV 4))) (orb 2 a) (orb 2 b)
  --> ⊢ HT a b = (((1 / 2 + 32 * eps) • TK - K (-1) ∘ₗ LinearMap.mulLeft ℝ (VV 4)) (orb 2 a)) (orb 2 b)
  rw [orbC H (by simp) x, orbC H (by simp) y, b2, HT]; sc i hi; congr 1; sc j hj; congr 1
  --> i : ℕ;  hi : i < nP;  j : ℕ;  hj : j < nP
  --> ⊢ HP i j = (((1 / 2 + 32 * eps) • TK - K (-1) ∘ₗ LinearMap.mulLeft ℝ (VV 4)) (pr i)) (pr j)
  lin; rw [HP, TPe H hi hj, LinearMap.comp_apply, LinearMap.mulLeft_apply, Vpr H (by simp) hi, bl, VP]; congr 1; sc k hk
  --> k : ℕ;  hk : k < nk 4
  --> ⊢ kc 4 k * (kmm (-1) (xn (px i)) (ex (xe (px i)) + kt 4 k) (xn (px j)) (ex (xe (px j))) * kmm (-1) (xn (py i)) (ex (xe (py i)) + kt 4 k) (xn (py j)) (ex (xe (py j))) * ∑ n ∈ range 3, nq n * pf (za (pz i)) (zc (pz i)) (kt 4 k) (nz n) * kss (-1) (za (pz i) + kt 4 k) (pm (za (pz i)) (zc (pz i)) (kt 4 k) (nz n)) (za (pz j)) (zc (pz j))) = kc 4 k * ((K (-1)) (pv3 i (kt 4 k))) (pr j)
  obtain ⟨a,b,c⟩ := pvP H hi (gerrB H (g := 4) (by simp) k (mem_range.2 hk)); obtain ⟨d,e,f⟩ := prP H hj
  --> x : a✝ < nM 2;  y : b✝ < nM 2;  a : 0 < ex (xe (px i)) + kt 4 k;  b : 0 < ex (xe (py i)) + kt 4 k
  --> c : 0 < za (pz i) + kt 4 k;  d : 0 < ex (xe (px j));  e : 0 < ex (xe (py j));  f : 0 < za (pz j)
  rw [pv3, pr, K3 _ (mgB _ a) (mgB _ b) (zvB c) (mgB _ d) (mgB _ e) (sgB _ f), Kmm _ _ _ a d, Kmm _ _ _ b e, zv, bl]; /-> ⊢ … = kc 4 k * (kmm (-1) (xn (px i)) (ex (xe (px i)) + kt 4 k) (xn (px j)) (ex (xe (px j))) * kmm (-1) (xn (py i)) (ex (xe (py i)) + kt 4 k) (xn (py j)) (ex (xe (py j))) * ∑ i_1 ∈ range 3, nq i_1 * pf (za (pz i)) (zc (pz i)) (kt 4 k) (nz i_1) * ((K (-1)) (sg (za (pz i) + kt 4 k) (pm (za (pz i)) (zc (pz i)) (kt 4 k) (nz i_1)))) (sg (za (pz j)) (zc (pz j)))) -/ simp only [Kss _ _ _ c f]
lemma gs3 (u) : gs 3 u = gs 2 u + (kc 3 0-kc 2 0) := by
  obtain ⟨a,b,c,_⟩ := H.f35; obtain ⟨p,z,_⟩ := H.fk 2 (by simp)
  --> a : nk 3 = nk 2;  b : ∀ k < nk 2, kt 3 k = kt 2 k;  c : ∀ k < nk 2 - 1, kc 3 (k + 1) = kc 2 (k + 1)
  --> right✝¹ : mu + bb ≤ 13 * (kc 3 0 - kc 2 0) ∧ nk 5 = 1 ∧ kc 5 0 = 1;  p : 0 < nk 2;  z : kt 2 0 = 0
  --> right✝ : ∀ k < nk 2 - 1, 0 < kt 2 (k + 1)
  rw [gs, gs, a, ← Nat.sub_add_cancel p, sum_range_succ', sum_range_succ', b 0 p, z, sum_congr rfl fun k h => by rw [c k (mem_range.1 h), b (k+1) (by simp at h; /-> k : ℕ;  h : k < nk 2 - 1  ⊢ k + 1 < nk 2 -/ omega)]]
  --> ⊢ ∑ k ∈ range (nk 2 - Nat.succ 0), kc 2 (k + 1) * rexp (-kt 2 (k + 1) * u) + kc 3 0 * rexp (-0 * u) = ∑ k ∈ range (nk 2 - Nat.succ 0), kc 2 (k + 1) * rexp (-kt 2 (k + 1) * u) + kc 2 0 * rexp (-0 * u) + (kc 3 0 - kc 2 0)
  simp
lemma gs3m {u v} (h : u ≤ v) : gs 3 v ≤ gs 3 u := by
  rw [gs3 H, gs3 H, add_le_add_iff_right]
  --> ⊢ gs 2 v ≤ gs 2 u
  exact sum_le_sum fun k l => mul_le_mul_of_nonneg_left (exp_le_exp.2 (by nlinarith [gerrB H (g := 2) (by simp) k l])) (H.fU.1 k (mem_range.1 l))
lemma cover (x) : VV 3 x ≤ eta*bb + ∑ i ∈ range nB, bd i*cell i x := by
  have p : ∀ i ∈ range nB, 0 ≤ bd i*cell i x := fun i h => mul_nonneg (H.fbox i (mem_range.1 h)).1.le (by rw [cellE]; /-> i : ℕ;  h : i ∈ range nB  ⊢ 0 ≤ if inB i (co x) then 1 else 0 -/ positivity)
  have P := sum_nonneg p
  --> P : 0 ≤ ∑ i ∈ range nB, bd i * cell i x
  have G {l u x : ℝ} (c) (h : l < x ∧ x ≤ u) : gap l u c ≤ (x-c)^2 := by
    rw [← sq_abs (x-c)]; /-> ⊢ gap l u c ≤ |x - c| ^ 2 -/ exact pow_le_pow_left₀ (le_max_left _ _) (max_le (abs_nonneg _) (max_le (by linarith [le_abs_self (x-c)]) (by linarith [neg_abs_le (x-c)]))) 2
  have T (i) : i < nN+1 → inB i (co x) → VV 3 x ≤ eta*bb + ∑ i ∈ range nB, bd i*cell i x := by
    induction i using Nat.strong_induction_on with | _ i ih => ?_
    --> ih : ∀ m < i, m < nN + 1 → inB m (co x) → VV 3 x ≤ eta * bb + ∑ i ∈ range nB, bd i * cell i x
    intro l m
    --> l : i < nN + 1;  m : inB i (co x)
    have v : VV 3 x - eta*bb ≤ vmax i := by
      obtain ⟨a,b,c⟩ := (inBe _ _).1 m
      --> a : lo i 0 < x.ofLp 0 ∧ x.ofLp 0 ≤ hi i 0;  b : lo i 1 < x.ofLp 1 ∧ x.ofLp 1 ≤ hi i 1
      --> c : lo i 2 < x.ofLp 2 ∧ x.ofLp 2 ≤ hi i 2
      refine sub_le_sub_right (sum_le_sum fun n _ => mul_le_mul_of_nonneg_left (gs3m H ?_) (nqP n)) _
      --> n : ℕ;  x✝ : n ∈ range 3
      --> ⊢ gap (lo i 0) (hi i 0) 0 + gap (lo i 1) (hi i 1) 0 + gap (lo i 2) (hi i 2) (nz n) ≤ ‖x - nuc n‖ ^ 2
      rw [nucN]; /-> ⊢ … ≤ (x.ofLp 0 - 0) ^ 2 + (x.ofLp 1 - 0) ^ 2 + (x.ofLp 2 - nz n) ^ 2 -/ exact add_le_add (add_le_add (G _ a) (G _ b)) (G _ c)
    obtain h | h | ⟨a,b,c,d,e⟩ := H.ftree i l
    --> h : i < nB
    · have := single_le_sum p (mem_range.2 h); rw [cellE, if_pos m] at this; /-> this : bd i * 1 ≤ ∑ x_1 ∈ range nB, bd x_1 * cell x_1 x -/ linarith [(H.fbox i h).2.1]
    --> h : vmax i ≤ 0
    · linarith
    --> a : axis i < 3;  b : kid i 0 < i;  c : kid i 1 < i;  d : lo (kid i 1) (axis i) ≤ hi (kid i 0) (axis i)
    --> e : ∀ d < 3, lo (kid i 0) d ≤ lo i d ∧ hi i d ≤ hi (kid i 1) d ∧ (d = axis i ∨ lo (kid i 1) d ≤ lo i d ∧ hi i d ≤ hi (kid i 0) d)
    by_cases s : co x (axis i) ≤ hi (kid i 0) (axis i)
    --> s : co x (axis i) ≤ hi (kid i 0) (axis i)
    on_goal 1 => refine ih _ b (by omega) fun k hk => ?_
    on_goal 2 => refine ih _ c (by omega) fun k hk => ?_
    --> k : ℕ;  hk : k < 3  ⊢ lo (kid i 0) k < co x k ∧ co x k ≤ hi (kid i 0) k
    all_goals obtain ⟨_,_⟩ := m k hk; obtain ⟨_,_,rfl | ⟨_,_⟩⟩ := e k hk <;> constructor <;> linarith
  by_cases m : inB nN (co x)
  --> m : inB nN (co x)
  · exact T nN (by simp) m
  --> m : ¬inB nN (co x)
  obtain ⟨r,_,_,_,_,_,_⟩ := H.froot
  --> r : 13 * gs 3 36 ≤ eta * bb;  left✝⁴ : lo nN 0 ≤ -6;  left✝³ : 6 ≤ hi nN 0;  left✝² : lo nN 1 ≤ -6
  --> left✝¹ : 6 ≤ hi nN 1;  left✝ : lo nN 2 ≤ -10;  right✝ : 8 ≤ hi nN 2
  have this (n) : gs 3 (‖x-nuc n‖^2) ≤ gs 3 36 := by
    apply gs3m H; rw [nucN]; contrapose! m
    --> m : (x.ofLp 0 - 0) ^ 2 + (x.ofLp 1 - 0) ^ 2 + (x.ofLp 2 - nz n) ^ 2 < 36  ⊢ inB nN (co x)
    have := sq_nonneg (x 0-0); have := sq_nonneg (x 1-0); have := sq_nonneg (x 2-nz n)
    --> this✝¹ : 0 ≤ (x.ofLp 0 - 0) ^ 2;  this✝ : 0 ≤ (x.ofLp 1 - 0) ^ 2;  this : 0 ≤ (x.ofLp 2 - nz n) ^ 2
    have q (y : ℝ) (h : y^2 < 6^2) := abs_lt_of_sq_lt_sq' h (by simp)
    --> q : ∀ (y : ℝ), y ^ 2 < 6 ^ 2 → -6 < y ∧ y < 6
    obtain ⟨_,_⟩ := q (x 0-0) (by linarith); obtain ⟨_,_⟩ := q (x 1-0) (by linarith); obtain ⟨_,_⟩ := q (x 2-nz n) (by linarith)
    --> left✝² : -6 < x.ofLp 0 - 0;  right✝² : x.ofLp 0 - 0 < 6;  left✝¹ : -6 < x.ofLp 1 - 0
    --> right✝¹ : x.ofLp 1 - 0 < 6;  left✝ : -6 < x.ofLp 2 - nz n;  right✝ : x.ofLp 2 - nz n < 6
    obtain ⟨_,_⟩ : -4 ≤ nz n ∧ nz n ≤ 2 := by unfold nz; /-> ⊢ (-4 ≤ if n = 0 then -1.286 else if n = 1 then 1.889 else -3.621) ∧ (if n = 0 then -1.286 else if n = 1 then 1.889 else -3.621) ≤ 2 -/ split_ifs <;> norm_num
    rw [inBe]; /-> ⊢ (lo nN 0 < x.ofLp 0 ∧ x.ofLp 0 ≤ hi nN 0) ∧ (lo nN 1 < x.ofLp 1 ∧ x.ofLp 1 ≤ hi nN 1) ∧ lo nN 2 < x.ofLp 2 ∧ x.ofLp 2 ≤ hi nN 2 -/ refine ⟨⟨?_,?_⟩,⟨?_,?_⟩,?_,?_⟩ <;> linarith
  refine le_add_of_le_of_nonneg ?_ P
  --> ⊢ VV 3 x ≤ eta * bb
  simp [VV, sum_range_succ, nq]; /-> ⊢ 6 * gs 3 (‖x - nuc 0‖ ^ 2) + 6 * gs 3 (‖x - nuc 1‖ ^ 2) + gs 3 (‖x - nuc 2‖ ^ 2) ≤ eta * bb -/ linarith [this 0, this 1, this 2]
lemma disj (x) : ∑ i ∈ range nB, cell i x ≤ 1 := by
  simp only [cellE, sum_boole, Nat.cast_le_one, card_le_one, mem_filter, mem_range, inBe]
  --> ⊢ ∀ (a : ℕ), a < nB ∧ (lo a 0 < x.ofLp 0 ∧ x.ofLp 0 ≤ hi a 0) ∧ (lo a 1 < x.ofLp 1 ∧ x.ofLp 1 ≤ hi a 1) ∧ lo a 2 < x.ofLp 2 ∧ x.ofLp 2 ≤ hi a 2 → ∀ (b : ℕ), b < nB ∧ (lo b 0 < x.ofLp 0 ∧ x.ofLp 0 ≤ hi b 0) ∧ (lo b 1 < x.ofLp 1 ∧ x.ofLp 1 ≤ hi b 1) ∧ lo b 2 < x.ofLp 2 ∧ x.ofLp 2 ≤ hi b 2 → a = b
  intro a ⟨p,⟨_,_⟩,⟨_,_⟩,_,_⟩ b ⟨q,⟨_,_⟩,⟨_,_⟩,_,_⟩
  --> a : ℕ;  p : a < nB;  left✝⁵ : lo a 0 < x.ofLp 0;  right✝⁵ : x.ofLp 0 ≤ hi a 0
  --> left✝⁴ : lo a 1 < x.ofLp 1;  right✝⁴ : x.ofLp 1 ≤ hi a 1;  left✝³ : lo a 2 < x.ofLp 2
  --> right✝³ : x.ofLp 2 ≤ hi a 2;  b : ℕ;  q : b < nB;  left✝² : lo b 0 < x.ofLp 0
  --> right✝² : x.ofLp 0 ≤ hi b 0;  left✝¹ : lo b 1 < x.ofLp 1;  right✝¹ : x.ofLp 1 ≤ hi b 1
  --> left✝ : lo b 2 < x.ofLp 2;  right✝ : x.ofLp 2 ≤ hi b 2
  by_contra n; rcases lt_or_gt_of_ne n with l | l
  --> n : ¬a = b;  l : a < b  ⊢ False
  · rcases H.fdis b q a l with h|h|h|h|h|h <;> linarith
  --> n : ¬a = b;  l : b < a  ⊢ False
  · rcases H.fdis a p b l with h|h|h|h|h|h <;> linarith
lemma crude {f} (a : H1 f) : K (-1) (VV 3*f) f ≤ eta*BK f f + ∑ i ∈ range nB, bd i/vol i*K (-1) (cell i) f^2 := by
  obtain ⟨_,_,_,_,_⟩ := H.fpar
  --> left✝³ : 0 < eps;  left✝² : 0 < bb;  left✝¹ : 0 < aa;  left✝ : 0 < eta;  right✝ : eta < 1
  have D : BI fun x => ∑ k, dd k f x^2 := BI.sum _ fun k => (a.d k).sq
  have v := VB H (g := 3) (by simp) a.b
  --> v : BI (VV 3 * f)
  have h1 := (v.mul a.b).hi.le (((a.b.mul a.b).hi.cmul (eta*bb)).add (HI.sum (range nB) fun i _ => ((boxB i).mul a.b.sq).hi.cmul (bd i))) fun x => by
    --> x : Space
    --> ⊢ (VV 3 * f) x * f x ≤ eta * bb * (f x * f x) + ∑ i ∈ range nB, bd i * (cell i x * f x ^ 2)
    simp only [← mul_assoc, ← sum_mul, Pi.mul_apply]; /-> ⊢ VV 3 x * f x * f x ≤ eta * bb * f x * f x + (∑ i ∈ range nB, bd i * cell i x) * f x ^ 2 -/ linarith [mul_le_mul_of_nonneg_right (cover H x) (sq_nonneg (f x))]
  --> h1 : ∫ (x : Space), (VV 3 * f) x * f x ≤ (eta * bb * ∫ (x : Space), f x * f x) + ∑ i ∈ range nB, bd i * ∫ (x : Space), cell i x * f x ^ 2
  have h2 := (HI.sum (range nB) fun i _ => ((boxB i).mul D).hi).le D.hi fun x => by
    --> x : Space  ⊢ ∑ i ∈ range nB, cell i x * ∑ k, dd k f x ^ 2 ≤ ∑ k, dd k f x ^ 2
    rw [← sum_mul]; /-> ⊢ (∑ i ∈ range nB, cell i x) * ∑ k, dd k f x ^ 2 ≤ ∑ k, dd k f x ^ 2 -/ exact mul_le_of_le_one_left (by positivity) (disj H x)
  --> h2 : ∑ i ∈ range nB, ∫ (x : Space), cell i x * ∑ k, dd k f x ^ 2 ≤ ∫ (x : Space), ∑ k, dd k f x ^ 2
  have h3 : ∀ i ∈ range nB, bd i * ∫ x, cell i x*f x^2 ≤ eta*aa*(∫ x, cell i x*∑ k, dd k f x^2) + bd i/vol i*K (-1) (cell i) f^2 := by
    intro i h; obtain ⟨p,_,q⟩ := H.fbox i (mem_range.1 h)
    --> i : ℕ;  h : i ∈ range nB;  p : 0 < bd i;  left✝ : vmax i ≤ bd i
    --> q : ∀ d < 3, lo i d < hi i d ∧ √(bd i / (eta * aa)) * (hi i d - lo i d) < π
    have := Pc3 i (by positivity) q a
    --> this : (∫ (x : Space), cell i x * f x ^ 2) - (∫ (x : Space), cell i x * f x) ^ 2 / vol i ≤ (∫ (x : Space), cell i x * ∑ j, dd j f x ^ 2) / √(bd i / (eta * aa)) ^ 2
    rw [sq_sqrt (by positivity), sub_le_iff_le_add, ← Ki (boxB i) a.b] at this
    --> this : ∫ (x : Space), cell i x * f x ^ 2 ≤ … / (bd i / (eta * aa)) + ((K (-1)) (cell i)) f ^ 2 / vol i
    grw [this]; apply le_of_eq; /-> ⊢ bd i * ((∫ (x : Space), cell i x * ∑ j, dd j f x ^ 2) / (bd i / (eta * aa)) + ((K (-1)) (cell i)) f ^ 2 / vol i) = … -/ field_simp
  have h4 := sum_le_sum h3
  --> h4 : ∑ i ∈ range nB, bd i * ∫ (x : Space), cell i x * f x ^ 2 ≤ ∑ i ∈ range nB, ((eta * aa * ∫ (x : Space), cell i x * ∑ k, dd k f x ^ 2) + bd i / vol i * ((K (-1)) (cell i)) f ^ 2)
  rw [sum_add_distrib, ← mul_sum] at h4; grw [h2] at h4
  --> h4 : … ≤ (eta * aa * ∫ (x : Space), ∑ k, dd k f x ^ 2) + ∑ x ∈ range nB, bd x / vol x * ((K (-1)) (cell x)) f ^ 2
  unfold BK; lin; rw [TKi a, Ki v a.b, Ki a.b a.b]; /-> ⊢ ∫ (x : Space), (VV 3 * f) x * f x ≤ eta * ((aa * ∫ (x : Space), ∑ k, dd k f x ^ 2) + bb * ∫ (x : Space), f x * f x) + … -/ linarith
lemma vbP {j k} (h : k < vn j) : 0 < ex (xe (px (j%nP)))+kt 3 k ∧ 0 < ex (xe (py (j%nP)))+kt 3 k ∧ 0 < za (pz (j%nP))+kt 3 k :=
  pvP H (Nat.mod_lt _ H.fB.1) (gerrB H (by simp) k (by have := (H.fk 3 (by simp)).1; rw [mem_range]; unfold vn nV at h; /-> h : k < if j < nP then nk 3 else 1;  this : 0 < nk 3  ⊢ k < nk 3 -/ split_ifs at h <;> omega))
lemma bsB (i) : BI (bs i) := by
  unfold bs; split_ifs; /-> h✝ : i < nB  ⊢ BI (cell i) -/ exact boxB i
  --> h✝ : ¬i < nB  ⊢ BI (vb (i - nB))
  refine BI.lin _ fun k h => ?_
  --> k : ℕ;  h : k ∈ range (vn (i - nB))  ⊢ BI (pv3 ((i - nB) % nP) (kt 3 k))
  obtain ⟨a,b,c⟩ := vbP H (mem_range.1 h); /-> a : 0 < ex (xe (px ((i - nB) % nP))) + kt 3 k;  b : 0 < ex (xe (py ((i - nB) % nP))) + kt 3 k;  c : 0 < za (pz ((i - nB) % nP)) + kt 3 k -/ exact t3B (mgB _ a) (mgB _ b) (zvB c)
lemma bs1 {m} (h : m < nP) : bs (nB+m) = VV 3*pr m := by
  rw [Vpr H (by simp) h]; /-> ⊢ bs (nB + m) = ∑ k ∈ range (nk 3), kc 3 k • pv3 m (kt 3 k) -/ simp [bs, vb, vn, vc, h, Nat.mod_eq_of_lt h, nV]
lemma bs2 {m} (h : m < nP) : bs (nB+nP+m) = pr m := by
  obtain ⟨_,_,_,_,a,b⟩ := H.f35
  --> left✝³ : nk 3 = nk 2;  left✝² : ∀ k < nk 2, kt 3 k = kt 2 k
  --> left✝¹ : ∀ k < nk 2 - 1, kc 3 (k + 1) = kc 2 (k + 1);  left✝ : mu + bb ≤ 13 * (kc 3 0 - kc 2 0)
  --> a : nk 5 = 1;  b : kc 5 0 = 1
  have z := (H.fk 5 (by simp)).2.1
  --> z : kt 5 0 = 0
  have := Vpr H (g := 5) (by simp) h
  --> this : VV 5 * pr m = ∑ k ∈ range (nk 5), kc 5 k • pv3 m (kt 5 k)
  simp [a, b, z] at this
  --> this : VV 5 * pr m = pv3 m 0
  simp [bs, add_assoc, vb, vn, vc, Nat.mod_eq_of_lt h, (H.fk 3 (by simp)).2.1, ← this]
  --> ⊢ 13⁻¹ • (VV 5 * pr m) = pr m
  ext x; simp [VV, gs, a, b, z, sum_range_succ, nq]; /-> x : Space  ⊢ 13⁻¹ * ((6 + 6 + 1) * pr m x) = pr m x -/ ring
lemma WWe {t} (h : t < nG) {i j} (l : i ≤ j) : WW t i j = K (gt t) (bs i) (bs j) := by
  have z : gt t ≠ 0 := by
    rcases t with _|t <;> simp [gt]; /-> h : t + 1 < nG  ⊢ ¬kt 6 (t + 1) = 0 -/ exact ((H.fk 6 (by simp)).2.2 t (by unfold nG at h; omega)).ne'
  have o {i} (h : i < nB) (d) (k : d < 3) := ((H.fbox i h).2.2 d k).1.le
  --> o : ∀ {i : ℕ}, i < nB → ∀ d < 3, lo i d ≤ hi i d
  unfold WW bs; by_cases q : j < nB
  --> q : j < nB
  --> ⊢ (if j < nB then WB t i j else if i < nB then WM t i (j - nB) ((j - nB) % nP) else WV t (i - nB) (j - nB) ((i - nB) % nP) ((j - nB) % nP)) = ((K (gt t)) (if i < nB then cell i else vb (i - nB))) (if j < nB then cell j else vb (j - nB))
  · have p := l.trans_lt q
    --> p : i < nB
    simp only [p, q, if_true, cell]; rw [K3 _ (indB _ _) (indB _ _) (indB _ _) (indB _ _) (indB _ _) (indB _ _)]
    --> ⊢ WB t i j = ((K (gt t)) (ind (lo i 0) (hi i 0))) (ind (lo j 0) (hi j 0)) * ((K (gt t)) (ind (lo i 1) (hi i 1))) (ind (lo j 1) (hi j 1)) * ((K (gt t)) (ind (lo i 2) (hi i 2))) (ind (lo j 2) (hi j 2))
    have this (d k) := Kii _ (o p d k) (o q d k) z
    --> this : ∀ d < 3, ((K (gt t)) (ind (lo i d) (hi i d))) (ind (lo j d) (hi j d)) = kii (gt t) (lo i d) (hi i d) (lo j d) (hi j d)
    rw [this 0 (by simp), this 1 (by simp), this 2 (by simp)]; /-> ⊢ WB t i j = kii (gt t) (lo i 0) (hi i 0) (lo j 0) (hi j 0) * kii (gt t) (lo i 1) (hi i 1) (lo j 1) (hi j 1) * kii (gt t) (lo i 2) (hi i 2) (lo j 2) (hi j 2) -/ rfl
  --> q : ¬j < nB
  --> ⊢ (if j < nB then WB t i j else if i < nB then WM t i (j - nB) ((j - nB) % nP) else WV t (i - nB) (j - nB) ((i - nB) % nP) ((j - nB) % nP)) = ((K (gt t)) (if i < nB then cell i else vb (i - nB))) (if j < nB then cell j else vb (j - nB))
  by_cases p : i < nB <;> simp only [p, q, if_true, if_false, vb]
  --> p : i < nB
  --> ⊢ WM t i (j - nB) ((j - nB) % nP) = ((K (gt t)) (cell i)) (∑ k ∈ range (vn (j - nB)), vc (j - nB) k • pv3 ((j - nB) % nP) (kt 3 k))
  · rw [br, WM]; sc k hk; obtain ⟨a,b,c⟩ := vbP H hk
    --> k : ℕ;  hk : k < vn (j - nB);  a : 0 < ex (xe (px ((j - nB) % nP))) + kt 3 k
    --> b : 0 < ex (xe (py ((j - nB) % nP))) + kt 3 k;  c : 0 < za (pz ((j - nB) % nP)) + kt 3 k
    --> ⊢ vc (j - nB) k * (IX (bi i 0) (px ((j - nB) % nP)) t k * IX (bi i 1) (py ((j - nB) % nP)) t k * IZ (bi i 2) (pz ((j - nB) % nP)) t k) = vc (j - nB) k * ((K (gt t)) (cell i)) (pv3 ((j - nB) % nP) (kt 3 k))
    rw [cell, pv3, K3 _ (indB _ _) (indB _ _) (indB _ _) (mgB _ a) (mgB _ b) (zvB c), Kim _ _ (o p 0 (by simp)) a z, Kim _ _ (o p 1 (by simp)) b z, zv, br]
    simp only [Kis _ _ (o p 2 (by simp)) c z]; rfl
  --> p : ¬i < nB
  --> ⊢ … = ((K (gt t)) (∑ k ∈ range (vn (i - nB)), vc (i - nB) k • pv3 ((i - nB) % nP) (kt 3 k))) (∑ k ∈ range (vn (j - nB)), vc (j - nB) k • pv3 ((j - nB) % nP) (kt 3 k))
  · rw [b2, WV]
    have e {k l} (hk : k < vn (i-nB)) (hl : l < vn (j-nB)) : K (gt t) (pv3 ((i-nB)%nP) (kt 3 k)) (pv3 ((j-nB)%nP) (kt 3 l)) = XX t (px ((i-nB)%nP)) (px ((j-nB)%nP)) k l * XX t (py ((i-nB)%nP)) (py ((j-nB)%nP)) k l * XZ t (pz ((i-nB)%nP)) (pz ((j-nB)%nP)) k l := by
      obtain ⟨a,b,c⟩ := vbP H hk; obtain ⟨d,e,f⟩ := vbP H hl
      --> a : 0 < ex (xe (px ((i - nB) % nP))) + kt 3 k;  b : 0 < ex (xe (py ((i - nB) % nP))) + kt 3 k
      --> c : 0 < za (pz ((i - nB) % nP)) + kt 3 k;  d : 0 < ex (xe (px ((j - nB) % nP))) + kt 3 l
      --> e : 0 < ex (xe (py ((j - nB) % nP))) + kt 3 l;  f : 0 < za (pz ((j - nB) % nP)) + kt 3 l
      obtain ⟨a',b',c'⟩ := H.fp128 _ (Nat.mod_lt (i-nB) H.fB.1); obtain ⟨d',e',f'⟩ := H.fp128 _ (Nat.mod_lt (j-nB) H.fB.1)
      --> a' : px ((i - nB) % nP) < 128;  b' : py ((i - nB) % nP) < 128;  c' : pz ((i - nB) % nP) < 128
      --> d' : px ((j - nB) % nP) < 128;  e' : py ((j - nB) % nP) < 128;  f' : pz ((j - nB) % nP) < 128
      have X {i j} (x : i < 128) (y : j < 128) (a : 0 < ex (xe i)+kt 3 k) (b : 0 < ex (xe j)+kt 3 l) : K (gt t) (mg (xn i) (ex (xe i)+kt 3 k)) (mg (xn j) (ex (xe j)+kt 3 l)) = XX t i j k l := by
        simp only [XX, XX1, H.ftri i x j y]; split_ifs with w
        --> w : j ≤ i
        --> ⊢ ((K (gt t)) (mg (xn i) (ex (xe i) + kt 3 k))) (mg (xn j) (ex (xe j) + kt 3 l)) = XX0 t (max i j) (min i j) k l
        · rw [max_eq_left w, min_eq_right w]; /-> ⊢ ((K (gt t)) (mg (xn i) (ex (xe i) + kt 3 k))) (mg (xn j) (ex (xe j) + kt 3 l)) = XX0 t i j k l -/ exact Kmm _ _ _ a b
        --> w : ¬j ≤ i
        --> ⊢ ((K (gt t)) (mg (xn i) (ex (xe i) + kt 3 k))) (mg (xn j) (ex (xe j) + kt 3 l)) = XX0 t (max i j) (min i j) l k
        · rw [max_eq_right (by omega), min_eq_left (by omega), Ks]; /-> ⊢ ((K (gt t)) (mg (xn j) (ex (xe j) + kt 3 l))) (mg (xn i) (ex (xe i) + kt 3 k)) = XX0 t j i l k -/ exact Kmm _ _ _ b a
      rw [pv3, pv3, K3 _ (mgB _ a) (mgB _ b) (zvB c) (mgB _ d) (mgB _ e) (zvB f), X a' d' a d, X b' e' b e]; congr 1
      --> ⊢ ((K (gt t)) (zv (pz ((i - nB) % nP)) (kt 3 k))) (zv (pz ((j - nB) % nP)) (kt 3 l)) = …
      simp only [XZ, XZ1, XZe, H.ftri _ c' _ f', zv]; split_ifs with w
      --> w : pz ((j - nB) % nP) ≤ pz ((i - nB) % nP)  ⊢ (long)
      · rw [max_eq_left w, min_eq_right w, b2]; simp only [Kss _ _ _ c f]; rfl
      --> w : ¬pz ((j - nB) % nP) ≤ pz ((i - nB) % nP)  ⊢ (long)
      · rw [max_eq_right (not_le.1 w).le, min_eq_left (not_le.1 w).le, Ks, b2]; simp only [Kss _ _ _ f c]; rfl
    refine Eq.trans ?_ (sum_congr rfl fun k hk => congrArg _ (sum_congr rfl fun l hl => congrArg _ (e (mem_range.1 hk) (mem_range.1 hl)).symm))
    split_ifs with w; swap; /-> w : ¬((xn (px ((i - nB) % nP)) + xn (px ((j - nB) % nP))) % 2 = 1 ∨ (xn (py ((i - nB) % nP)) + xn (py ((j - nB) % nP))) % 2 = 1)  ⊢ (long) -/ rfl
    --> w : (xn (px ((i - nB) % nP)) + xn (px ((j - nB) % nP))) % 2 = 1 ∨ (xn (py ((i - nB) % nP)) + xn (py ((j - nB) % nP))) % 2 = 1
    --> ⊢ 0 = ∑ k ∈ range (vn (i - nB)), vc (i - nB) k * ∑ l ∈ range (vn (j - nB)), vc (j - nB) l * (XX t (px ((i - nB) % nP)) (px ((j - nB) % nP)) k l * XX t (py ((i - nB) % nP)) (py ((j - nB) % nP)) k l * XZ t (pz ((i - nB) % nP)) (pz ((j - nB) % nP)) k l)
    have X {i j} (x : i < 128) (y : j < 128) (o : (xn i+xn j)%2=1) (k l) : XX t i j k l = 0 := by
      simp [XX, XX1, XX0, kmm, triE H (fun a b => xn a+xn b) (fun _ _ => add_comm _ _) x y, o]
    obtain ⟨a',b',c'⟩ := H.fp128 _ (Nat.mod_lt (i-nB) H.fB.1); obtain ⟨d',e',f'⟩ := H.fp128 _ (Nat.mod_lt (j-nB) H.fB.1)
    --> a' : px ((i - nB) % nP) < 128;  b' : py ((i - nB) % nP) < 128;  c' : pz ((i - nB) % nP) < 128
    --> d' : px ((j - nB) % nP) < 128;  e' : py ((j - nB) % nP) < 128;  f' : pz ((j - nB) % nP) < 128
    rcases w with w | w; simp [X a' d' w]; /-> w : (xn (py ((i - nB) % nP)) + xn (py ((j - nB) % nP))) % 2 = 1 -/ simp [X b' e' w]
lemma OVe (i) {m} (h : m < nP) : OV i m = K (-1) (pr m) (bs i) := by
  rw [OV, WWe H (H.fk 6 (by simp)).1 min_le_max, symE (fun a b => K (gt 0) (bs b) (bs a)) (fun _ _ => Ks _ _ _), bs2 H h]; /-> ⊢ ((K (gt 0)) (pr m)) (bs i) = ((K (-1)) (pr m)) (bs i) -/ rfl
lemma GTe (i j) : Numerics.GT i j = GK' (bs i) (bs j) := by
  rw [GKs, ← symE (fun a b => GK' (bs b) (bs a)) (fun _ _ => GKs _ _) i j, Numerics.GT, GT0, if_pos min_le_max, GK', GK]; lin; congr 1
  --> ⊢ ∑ t ∈ range nG, gq t * WW t (min i j) (max i j) = ∑ x ∈ range nG, gq x * ((K (gt x)) (bs (min i j))) (bs (max i j))
  · sc t h; /-> t : ℕ;  h : t < nG  ⊢ gq t * WW t (min i j) (max i j) = gq t * ((K (gt t)) (bs (min i j))) (bs (max i j)) -/ rw [WWe H h min_le_max]
  --> ⊢ ∑ m ∈ range nP, OV (min i j) m * OZ (max i j) m = ((fr nP ZS pr) (bs (min i j))) (bs (max i j))
  · rw [frE]; sc m h; rw [OZ, mul_sum]; sc n k; rw [OVe H _ h, OVe H _ k]; /-> m : ℕ;  h : m < nP;  n : ℕ;  k : n < nP  ⊢ ((K (-1)) (pr m)) (bs (min i j)) * (((K (-1)) (pr n)) (bs (max i j)) * ZS m n) = ((K (-1)) (pr m)) (bs (min i j)) * ZS m n * ((K (-1)) (pr n)) (bs (max i j)) -/ ring
lemma BPe {i j} (h : i < nP) (k : j < nP) : BP i j = BK (pr i) (pr j) := by rw [BP, SPe H h k, TPe H h k]; /-> ⊢ aa * (TK (pr i)) (pr j) + bb * ((K (-1)) (pr i)) (pr j) = (BK (pr i)) (pr j) -/ rfl
lemma projE (f) : ∃ a : ℕ → ℝ, ∀ m < nP, BK (pr m) (f - ∑ i ∈ range nP, a i • pr i) = 0 := by
  let e (v : Fin nP → ℝ) (i : ℕ) := if h : i < nP then v ⟨i,h⟩ else 0
  let L := Matrix.mulVecLin (Matrix.of fun i j : Fin nP => BP i j)
  have I : Function.Injective L := by
    rw [injective_iff_map_eq_zero]; intro v h
    --> v : Fin nP → ℝ;  h : L v = 0  ⊢ v = 0
    have k (i : Fin nP) : ∑ j : Fin nP, BP i j*v j = 0 := congrFun h i
    have := H.fB.2 (e v)
    simp only [sum_range, e, Fin.is_lt, dif_pos, Fin.eta, mul_assoc, ← mul_sum, sub_mul, sum_sub_distrib, k, Fin.val_inj, ite_mul, zero_mul, sum_ite_eq, mem_univ, if_true, zero_sub, mul_neg, mul_left_comm (v _), sum_neg_distrib, mem_range] at this
    --> this : 0 ≤ -(1e-20 * ∑ i, v i * v i)
    exact dotProduct_self_eq_zero.1 (le_antisymm (by unfold dotProduct; linarith) (sum_nonneg fun _ _ => mul_self_nonneg _))
  obtain ⟨v,h⟩ := LinearMap.injective_iff_surjective.1 I fun m => BK (pr m) f
  --> v : Fin nP → ℝ;  h : L v = fun m => (BK (pr ↑m)) f
  refine ⟨e v, fun m k => ?_⟩
  --> m : ℕ;  k : m < nP  ⊢ (BK (pr m)) (f - ∑ i ∈ range nP, e v i • pr i) = 0
  have : ∑ j : Fin nP, BP m j*v j = BK (pr m) f := congrFun h ⟨m,k⟩
  simp [← this, sum_range, e, BPe H k, mul_comm]
lemma Green' {f χ} (a : BI f) (b : H1 χ) (o : ∀ m < nP, BK (pr m) χ = 0) (θ : ℝ) : 2*θ*K (-1) f χ ≤ θ^2*BK χ χ + GK' f f := by
  let z i := ∑ m ∈ range nP, ZS i m • pr m
  obtain ⟨u,hu⟩ : ∃ u, u = ∑ i ∈ range nP, K (-1) (pr i) f • z i := ⟨_,rfl⟩
  have U : H1 u := hu ▸ H1.lin _ fun _ _ => H1.lin _ fun _ h => prH H (mem_range.1 h)
  have h0 : BK u χ = 0 := by
    rw [hu, bl]; refine sum_eq_zero fun i _ => ?_; /-> i : ℕ;  x✝ : i ∈ range nP  ⊢ ((K (-1)) (pr i)) f * (BK (z i)) χ = 0 -/ rw [bl, sum_eq_zero fun m h => by rw [o m (mem_range.1 h), mul_zero], mul_zero]
  have h1 : K (-1) f u = fr nP ZS pr f f := by
    simp only [hu, z, br]; /-> ⊢ ∑ x ∈ range nP, ((K (-1)) (pr x)) f * ∑ i ∈ range nP, ZS x i * ((K (-1)) f) (pr i) = ((fr nP ZS pr) f) f -/ simp only [frE, mul_sum, Ks _ f, mul_assoc]
  have h2 : 0 ≤ fr nP ZS pr f f - BK u u := by
    refine (H.fZ fun i => K (-1) (pr i) f).trans_eq ?_
    --> ⊢ ∑ i ∈ range nP, ∑ j ∈ range nP, ((K (-1)) (pr i)) f * (fun i j => ZS i j - ∑ m ∈ range nP, ZS i m * BZ j m) i j * ((K (-1)) (pr j)) f = ((fr nP ZS pr) f) f - (BK u) u
    rw [hu, qF, frE]; simp only [← sum_sub_distrib, ← sub_mul, ← mul_sub]; sc i hi; sc j hj; congr 3
    --> i : ℕ;  hi : i < nP;  j : ℕ;  hj : j < nP  ⊢ ∑ m ∈ range nP, ZS i m * BZ j m = (BK (z i)) (z j)
    rw [b2]; sc m hm; congr 1; unfold BZ; sc n hn; /-> m : ℕ;  hm : m < nP;  n : ℕ;  hn : n < nP  ⊢ ZS j n * BP m n = ZS j n * (BK (pr m)) (pr n) -/ rw [BPe H hm hn]
  have := Green H (ptG H) a (H1s.add_mem (H1s.smul_mem θ b) U)
  --> this : 2 * ((K (-1)) f) (θ • χ + u) ≤ (BK (θ • χ + u)) (θ • χ + u) + (GK f) f
  revert this; unfold GK'; lin; rw [BKs χ u, h0, h1]; intro; /-> this✝ : 2 * (θ * ((K (-1)) f) χ + ((fr nP ZS pr) f) f) ≤ θ * (θ * (BK χ) χ + 0) + (θ * 0 + (BK u) u) + (GK f) f  ⊢ 2 * θ * ((K (-1)) f) χ ≤ θ ^ 2 * (BK χ) χ + ((GK f) f - ((fr nP ZS pr) f) f) -/ linarith
lemma oneB {g} (hg : g < 2) {f} (hf : H1 f) : mu*K (-1) f f + fr (nM g) (hP g) (orb g) f f + K (-1) (VV 2*f) f ≤ aa*TK f f := by
  have g3 : g < 3 := by omega
  obtain ⟨a,o⟩ := projE H f
  --> a : ℕ → ℝ;  o : ∀ m < nP, (BK (pr m)) (f - ∑ i ∈ range nP, a i • pr i) = 0
  obtain ⟨φ,hφ⟩ : ∃ φ, φ = ∑ i ∈ range nP, a i • pr i := ⟨_,rfl⟩
  have Hφ : H1 φ := hφ ▸ H1.lin _ fun _ h => prH H (mem_range.1 h)
  obtain ⟨χ,hχ⟩ : ∃ χ, χ = f-φ := ⟨_,rfl⟩
  have Hχ : H1 χ := hχ ▸ H1s.sub_mem hf Hφ
  rw [← hφ, ← hχ] at o
  --> o : ∀ m < nP, (BK (pr m)) χ = 0
  obtain ⟨M,hM⟩ : ∃ M, M = fr (nM g) (fun a b => (hP g a b+hP g b a)/2) (orb g) := ⟨_,rfl⟩
  have Ms (u v) : M u v = M v u := hM ▸ frS _ (fun _ _ => by ring) _ _ _
  have Md (u) : fr (nM g) (hP g) (orb g) u u = M u u := by
    rw [← add_halves (fr _ _ _ u u), hM, frE, frE]; nth_rw 2 [sum_comm]; simp only [sum_div, ← sum_add_distrib]; sc i h; sc j k; /-> i : ℕ;  h : i < nM g;  j : ℕ;  k : j < nM g  ⊢ ((K (-1)) (orb g i)) u * hP g i j * ((K (-1)) (orb g j)) u / 2 + ((K (-1)) (orb g j)) u * hP g j i * ((K (-1)) (orb g i)) u / 2 = ((K (-1)) (orb g i)) u * ((hP g i j + hP g j i) / 2) * ((K (-1)) (orb g j)) u -/ ring
  let v i := if i < nB then K (-1) (cell i) χ else if i < nB+nP then a (i-nB) else K (-1) (orb g (i-(nB+nP))) χ
  let u i := dw i • bs i
  let t i := ∑ a ∈ range (nM g), TT g i a • orb g a
  obtain ⟨U,hU⟩ : ∃ U, U = ∑ i ∈ range (nB+nP+nM g), v i • u i := ⟨_,rfl⟩
  obtain ⟨T,hT⟩ : ∃ U, U = ∑ i ∈ range (nB+nP+nM g), v i • t i := ⟨_,rfl⟩
  have BU : BI U := hU ▸ BI.lin _ fun i _ => (bsB H i).cmul _
  have BT : BI T := hT ▸ BI.lin _ fun i _ => BI.lin _ fun _ h => (orbH H g3 (mem_range.1 h)).b
  have go (i) {a} (h : a < nM g) : GO g i a = GK' (bs i) (orb g a) := by
    rw [orbC H g3 h, br, GO]; sc m k; /-> m : ℕ;  k : m < nP  ⊢ Co g a m * GT i (nB + nP + m) = Co g a m * (GK' (bs i)) (pr m) -/ rw [GTe H, bs2 H k]
  have tg (i) {a} (h : a < nM g) : TG g i a = 2*GK' (u i) (orb g a) + GK' (t i) (orb g a) := by
    simp only [u, t]; lin; rw [TG, go i h, mul_assoc]; congr 1; sc b k; congr 1
    --> b : ℕ;  k : b < nM g  ⊢ GOO g b a = (GK' (orb g b)) (orb g a)
    rw [orbC H g3 k, bl, GOO]; sc m l; /-> m : ℕ;  l : m < nP  ⊢ Co g b m * GO g (nB + nP + m) a = Co g b m * (GK' (pr m)) (orb g a) -/ rw [go _ h, bs2 H l]
  have m0 {i a} (k : i < nP) (h : a < nM g) : M0 g i a = K (-1) (orb g a) (pr i) := by
    rw [orbC H g3 h, bl, M0]; sc m l; /-> m : ℕ;  l : m < nP  ⊢ Co g a m * SP m i = Co g a m * ((K (-1)) (pr m)) (pr i) -/ rw [SPe H l k]
  have tt {i} (k : i < nP) (w) : ∑ a ∈ range (nM g), TT g (nB+i) a * K (-1) (orb g a) w = M (pr i) w := by
    rw [Ms, hM, frE]; sc a h; rw [TT, if_neg (by omega), if_pos (by omega), sum_mul, Nat.add_sub_cancel_left]; sc b l; rw [m0 k l]; /-> hφ : φ = ∑ i ∈ range nP, a✝ i • pr i;  a : ℕ;  h : a < nM g;  b : ℕ;  l : b < nM g  ⊢ (hP g a b + hP g b a) / 2 * ((K (-1)) (orb g b)) (pr i) * ((K (-1)) (orb g a)) w = ((K (-1)) (orb g a)) w * ((hP g a b + hP g b a) / 2) * ((K (-1)) (orb g b)) (pr i) -/ ring
  have P : 0 ≤ (1-eta)*(∑ i ∈ range (nB+nP+nM g), ∑ j ∈ range (nB+nP+nM g), v i*DD g i j*v j) - (GK' U U + 2*GK' U T + GK' T T) := by
    refine ((H.fone g hg).2 v).trans_eq ?_
    --> ⊢ ∑ i ∈ range (nB + nP + nM g), ∑ j ∈ range (nB + nP + nM g), v i * (fun i j => (1 - eta) * DD g i j - (dw i * dw j * GT i j + if j < nB then 0 else ∑ a ∈ range (nM g), TT g j a * TG g i a)) i j * v j = …
    rw [hU, hT, qF, qF, qF]; simp only [mul_sum, ← sum_add_distrib, ← sum_sub_distrib]; sc i hi; sc j hj
    --> i : ℕ;  hi : i < nB + nP + nM g;  j : ℕ;  hj : j < nB + nP + nM g
    --> ⊢ v i * ((1 - eta) * DD g i j - …) * v j = (1 - eta) * (v i * DD g i j * v j) - (v i * (GK' (u i)) (u j) * v j + 2 * (v i * (GK' (u i)) (t j) * v j) + v i * (GK' (t i)) (t j) * v j)
    have : (if j < nB then 0 else ∑ a ∈ range (nM g), TT g j a*TG g i a) = ((2:ℝ) • GK' (u i) + GK' (t i)) (t j) := by
      split_ifs with k; /-> k : j < nB  ⊢ 0 = (2 • GK' (u i) + GK' (t i)) (t j) -/ simp [t, TT, k]
      --> k : ¬j < nB  ⊢ ∑ a ∈ range (nM g), TT g j a * TG g i a = (2 • GK' (u i) + GK' (t i)) (t j)
      rw [br]; sc a h; rw [tg i h]; /-> hφ : φ = ∑ i ∈ range nP, a✝ i • pr i;  a : ℕ;  h : a < nM g  ⊢ TT g j a * (2 * (GK' (u i)) (orb g a) + (GK' (t i)) (orb g a)) = TT g j a * (2 • GK' (u i) + GK' (t i)) (orb g a) -/ rfl
    rw [this, GTe H]; simp only [u]; lin; /-> ⊢ v i * ((1 - eta) * DD g i j - (dw i * dw j * (GK' (bs i)) (bs j) + (2 * (dw i * (GK' (bs i)) (t j)) + (GK' (t i)) (t j)))) * v j = (1 - eta) * (v i * DD g i j * v j) - (v i * (dw j * (dw i * (GK' (bs i)) (bs j))) * v j + 2 * (v i * (dw i * (GK' (bs i)) (t j)) * v j) + v i * (GK' (t i)) (t j) * v j) -/ ring
  have n1 (i) : ¬ nB+i < nB := by omega
  have n2 (i) : ¬ nB+nP+i < nB := by omega
  have v1 {i} (h : i < nP) : v (nB+i) = a i := by simp [v, h]
  have v2 (i) : v (nB+nP+i) = K (-1) (orb g i) χ := by simp [v, n2]
  have S3 {F : ℕ → ℝ} (A B C : ℕ → ℝ) (x : ∀ i < nB, F i = A i) (y : ∀ i < nP, F (nB+i) = B i) (z : ∀ i, F (nB+nP+i) = C i) : ∑ i ∈ range (nB+nP+nM g), F i = ∑ i ∈ range nB, A i + ∑ i ∈ range nP, B i + ∑ i ∈ range (nM g), C i := by
    rw [sum_range_add, sum_range_add]; simp only [z]; congr 2 <;> sc i h; /-> i : ℕ;  h : i < nB  ⊢ F i = A i -/ exacts [x i h, y i h]
  have Vφ : VV 3*φ = ∑ i ∈ range nP, a i • (VV 3*pr i) := by simp [hφ, mul_sum]
  have eU : K (-1) U χ = ∑ i ∈ range nB, bd i/vol i*K (-1) (cell i) χ^2 + K (-1) (VV 3*φ) χ + ∑ i ∈ range (nM g), 0 := by
    rw [hU, Vφ, bl, bl]; apply S3
    --> ⊢ ∀ i < nB, v i * ((K (-1)) (u i)) χ = bd i / vol i * ((K (-1)) (cell i)) χ ^ 2
    · intro i h; simp [v, u, dw, bs, h]; /-> i : ℕ;  h : i < nB  ⊢ ((K (-1)) (cell i)) χ * (bd i / vol i * ((K (-1)) (cell i)) χ) = bd i / vol i * ((K (-1)) (cell i)) χ ^ 2 -/ ring
    --> ⊢ ∀ i < nP, v (nB + i) * ((K (-1)) (u (nB + i))) χ = a i * ((K (-1)) (VV 3 * pr i)) χ
    · intro i h; /-> i : ℕ;  h : i < nP -/ simp [v1 h, u, dw, bs1 H h, h]
    --> ⊢ ∀ (i : ℕ), v (nB + nP + i) * ((K (-1)) (u (nB + nP + i))) χ = 0
    · intro i; /-> i : ℕ -/ simp [u, dw, n2]
  have eT : K (-1) T χ = ∑ i ∈ range nB, 0 + M φ χ + fr (nM g) (h2 g) (orb g) χ χ := by
    rw [hT, hφ, bl, bl, frE]; apply S3
    --> ⊢ ∀ i < nB, v i * ((K (-1)) (t i)) χ = 0
    · intro i h; /-> i : ℕ;  h : i < nB -/ simp [t, TT, h]
    --> ⊢ ∀ i < nP, v (nB + i) * ((K (-1)) (t (nB + i))) χ = a i * (M (pr i)) χ
    · intro i h; rw [v1 h, bl, tt h]
    --> ⊢ ∀ (i : ℕ), v (nB + nP + i) * ((K (-1)) (t (nB + nP + i))) χ = ∑ b ∈ range (nM g), ((K (-1)) (orb g i)) χ * h2 g i b * ((K (-1)) (orb g b)) χ
    · intro i; simp [v2, t, TT, n2, mul_sum, mul_assoc]
  have eD : ∑ i ∈ range (nB+nP+nM g), ∑ j ∈ range (nB+nP+nM g), v i*DD g i j*v j = ∑ i ∈ range nB, bd i/vol i*K (-1) (cell i) χ^2 + (BK φ φ - K (-1) (VV 3*φ) φ - M φ φ) + (2*fr (nM g) (h2 g) (orb g) χ χ - fr (nM g) (hP g) (orb g) χ χ) := by
    rw [Vφ, hφ, qF, qF, qF, frE, frE]; simp only [mul_sum, ← sum_sub_distrib]; apply S3
    --> ⊢ ∀ i < nB, ∑ j ∈ range (nB + nP + nM g), v i * DD g i j * v j = bd i / vol i * ((K (-1)) (cell i)) χ ^ 2
    · intro i h; simp [DD, h, show i < nB+nP+nM g by omega]; simp [v, dw, h]; /-> i : ℕ;  h : i < nB  ⊢ ((K (-1)) (cell i)) χ * (bd i / vol i) * ((K (-1)) (cell i)) χ = bd i / vol i * ((K (-1)) (cell i)) χ ^ 2 -/ ring
    --> ⊢ ∀ i < nP, ∑ j ∈ range (nB + nP + nM g), v (nB + i) * DD g (nB + i) j * v j = ∑ x ∈ range nP, (a i * (BK (pr i)) (pr x) * a x - a i * ((K (-1)) (VV 3 * pr i)) (pr x) * a x - a i * (M (pr i)) (pr x) * a x)
    · intro i h; rw [S3 0 (fun j => a i*D2 g i j*a j) 0 (fun j k => by simp [DD, k, show nB+i ≠ j by omega]) (fun j k => by simp [DD, k, h, v1]) (fun j => by simp [DD, h, n2])]
      --> i : ℕ;  h : i < nP
      --> ⊢ ∑ i ∈ range nB, 0 i + ∑ i_1 ∈ range nP, a i * D2 g i i_1 * a i_1 + ∑ i ∈ range (nM g), 0 i = …
      simp only [Pi.zero_apply, sum_const_zero, add_zero, zero_add]; sc j k
      --> j : ℕ;  k : j < nP
      --> ⊢ a i * D2 g i j * a j = a i * (BK (pr i)) (pr j) * a j - a i * ((K (-1)) (VV 3 * pr i)) (pr j) * a j - a i * (M (pr i)) (pr j) * a j
      rw [D2, BPe H h k, OVe H _ k, bs1 H h, Ks, sum_congr rfl fun a l => by rw [m0 k (mem_range.1 l)], tt h]; /-> ⊢ a i * ((BK (pr i)) (pr j) - ((K (-1)) (VV 3 * pr i)) (pr j) - (M (pr i)) (pr j)) * a j = … -/ ring
    --> ⊢ ∀ (i : ℕ), ∑ j ∈ range (nB + nP + nM g), v (nB + nP + i) * DD g (nB + nP + i) j * v j = ∑ x ∈ range (nM g), (2 * (((K (-1)) (orb g i)) χ * h2 g i x * ((K (-1)) (orb g x)) χ) - ((K (-1)) (orb g i)) χ * hP g i x * ((K (-1)) (orb g x)) χ)
    · intro i; rw [S3 0 0 _ (fun j k => by simp [DD, k, dw, n2]) (fun j k => by simp [DD, k, n2]) (fun j => rfl)]
      --> i : ℕ
      --> ⊢ ∑ i ∈ range nB, 0 i + ∑ i ∈ range nP, 0 i + ∑ i_1 ∈ range (nM g), v (nB + nP + i) * DD g (nB + nP + i) (nB + nP + i_1) * v (nB + nP + i_1) = …
      simp only [Pi.zero_apply, sum_const_zero, zero_add]; sc j k; simp [v2, DD, n2]; /-> j : ℕ;  k : j < nM g  ⊢ ((K (-1)) (orb g i)) χ * (2 * h2 g i j - hP g i j) * ((K (-1)) (orb g j)) χ = 2 * (((K (-1)) (orb g i)) χ * h2 g i j * ((K (-1)) (orb g j)) χ) - ((K (-1)) (orb g i)) χ * hP g i j * ((K (-1)) (orb g j)) χ -/ ring
  have G := Green' H (f := U+T) (BU.add BT) Hχ o (1-eta)
  --> G : 2 * (1 - eta) * ((K (-1)) (U + T)) χ ≤ (1 - eta) ^ 2 * (BK χ) χ + (GK' (U + T)) (U + T)
  simp only [map_add, LinearMap.add_apply, eU, eT, GKs T U, sum_const_zero] at G
  --> G : 2 * (1 - eta) * (∑ i ∈ range nB, bd i / vol i * ((K (-1)) (cell i)) χ ^ 2 + ((K (-1)) (VV 3 * φ)) χ + 0 + (0 + (M φ) χ + ((fr (nM g) (h2 g) (orb g)) χ) χ)) ≤ (1 - eta) ^ 2 * (BK χ) χ + ((GK' U) U + (GK' U) T + ((GK' U) T + (GK' T) T))
  rw [eD, Md] at P
  --> P : 0 ≤ (1 - eta) * (∑ i ∈ range nB, bd i / vol i * ((K (-1)) (cell i)) χ ^ 2 + ((BK φ) φ - ((K (-1)) (VV 3 * φ)) φ - (M φ) φ) + (2 * ((fr (nM g) (h2 g) (orb g)) χ) χ - (M χ) χ)) - …
  have θ : 0 < 1-eta := sub_pos.2 H.fpar.2.2.2.2
  have Vs : K (-1) (VV 3*χ) φ = K (-1) (VV 3*φ) χ := by
    rw [Ki (VB H (by simp) Hχ.b) Hφ.b, Ki (VB H (by simp) Hφ.b) Hχ.b]; /-> ⊢ ∫ (x : Space), (VV 3 * χ) x * φ x = ∫ (x : Space), (VV 3 * φ) x * χ x -/ simp only [Pi.mul_apply, mul_right_comm]
  have F : M f f + K (-1) (VV 3*f) f ≤ BK f f := by
    rw [show f = φ+χ by rw [hχ]; abel, mul_add]; lin; rw [Vs, Ms χ φ, BKs χ φ, show BK φ χ = 0 by rw [hφ, bl]; /-> ⊢ ∑ i ∈ range nP, a i * (BK (pr i)) χ = 0 -/ exact sum_eq_zero fun m h => by rw [o m (mem_range.1 h), mul_zero]]
    --> ⊢ (M φ) φ + (M φ) χ + ((M φ) χ + (M χ) χ) + (((K (-1)) (VV 3 * φ)) φ + ((K (-1)) (VV 3 * φ)) χ + (((K (-1)) (VV 3 * φ)) χ + ((K (-1)) (VV 3 * χ)) χ)) ≤ (BK φ) φ + 0 + (0 + (BK χ) χ)
    apply le_of_mul_le_mul_left _ θ
    --> ⊢ (1 - eta) * (… + …) ≤ (1 - eta) * ((BK φ) φ + 0 + (0 + (BK χ) χ))
    linarith [mul_le_mul_of_nonneg_left (crude H Hχ) θ.le]
  have : VV 3*f = VV 2*f + (13*(kc 3 0-kc 2 0)) • f := by
    ext x; simp [VV, gs3 H, sum_range_succ, nq]; /-> x : Space  ⊢ (6 * (gs 2 (‖x - nuc 0‖ ^ 2) + (kc 3 0 - kc 2 0)) + 6 * (gs 2 (‖x - nuc 1‖ ^ 2) + (kc 3 0 - kc 2 0)) + (gs 2 (‖x - nuc 2‖ ^ 2) + (kc 3 0 - kc 2 0))) * f x = (6 * gs 2 (‖x - nuc 0‖ ^ 2) + 6 * gs 2 (‖x - nuc 1‖ ^ 2) + gs 2 (‖x - nuc 2‖ ^ 2)) * f x + 13 * (kc 3 0 - kc 2 0) * f x -/ ring
  have p : 0 ≤ K (-1) f f := by rw [Ki hf.b hf.b]; /-> ⊢ 0 ≤ ∫ (x : Space), f x * f x -/ exact integral_nonneg fun _ => mul_self_nonneg _
  revert F; rw [this, Md, BK]; lin; intro F
  --> F : (M f) f + (((K (-1)) (VV 2 * f)) f + 13 * (kc 3 0 - kc 2 0) * ((K (-1)) f) f) ≤ aa * (TK f) f + bb * ((K (-1)) f) f
  --> ⊢ mu * ((K (-1)) f) f + (M f) f + ((K (-1)) (VV 2 * f)) f ≤ aa * (TK f) f
  linarith [mul_le_mul_of_nonneg_right H.f35.2.2.2.1 p]
end
end
section
open MeasureTheory Numerics Finset Real
noncomputable section
set_option maxHeartbeats 1000000
set_option maxRecDepth 10000
open Function Matrix
open scoped Kronecker
abbrev X8 := Fin 8 → Space
def swp (i : Fin 8) (p : X8 × Space) : X8 × Space := (update p.1 i p.2, p.1 i)
lemma swpM (i) : MeasurePreserving (swp i) (volume.prod volume) (volume.prod volume) := by
  have e := volume_preserving_piFinSuccAbove (fun _ : Fin 8 => Space) i
  --> e : MeasurePreserving (⇑(MeasurableEquiv.piFinSuccAbove (fun x => Space) i)) volume volume
  have a := measurePreserving_prodAssoc (volume : Measure Space) (volume : Measure (Fin 7 → Space)) (volume : Measure Space)
  --> a : MeasurePreserving (⇑MeasurableEquiv.prodAssoc) ((volume.prod volume).prod volume) (volume.prod (volume.prod volume))
  have d := MeasurePreserving.id (volume : Measure Space)
  --> d : MeasurePreserving id volume volume
  have := (e.symm.prod d).comp ((Measure.measurePreserving_swap.prod d).comp (Measure.measurePreserving_swap.comp (a.comp (e.prod d))))
  --> this : MeasurePreserving (Prod.map (⇑(MeasurableEquiv.piFinSuccAbove (fun x => Space) i).symm) id ∘ Prod.map Prod.swap id ∘ Prod.swap ∘ ⇑MeasurableEquiv.prodAssoc ∘ Prod.map (⇑(MeasurableEquiv.piFinSuccAbove (fun x => Space) i)) id) (volume.prod volume) (volume.prod volume)
  convert this using 1
  --> ⊢ swp i = Prod.map (⇑(MeasurableEquiv.piFinSuccAbove (fun x => Space) i).symm) id ∘ Prod.map Prod.swap id ∘ Prod.swap ∘ ⇑MeasurableEquiv.prodAssoc ∘ Prod.map (⇑(MeasurableEquiv.piFinSuccAbove (fun x => Space) i)) id
  funext p; /-> p : X8 × Space  ⊢ swp i p = (… ∘ …) p -/ simp [swp, MeasurableEquiv.prodAssoc, Fin.insertNthEquiv]
lemma swpI (i) (F : X8 × Space → ℝ) : ∫ p, F (swp i p) ∂(volume.prod volume) = ∫ p, F p ∂(volume.prod volume) :=
  MeasurePreserving.integral_comp' (f := MeasurableEquiv.ofInvolutive (swp i) (fun p => by simp [swp]) (swpM i).measurable) (swpM i) F
lemma HI.slice {F : X8 → ℝ} {w : Space → ℝ} {u v} (a : HI F u) (b : HI w v) (i) : HI (fun x : X8 => (∫ y, F (update x i y)) * w (x i)) (u*v) := by
  have I := (swpM i).integrable_comp_of_integrable (a.1.mul_prod b.1)
  --> I : Integrable ((fun z => F z.1 * w z.2) ∘ swp i) (volume.prod volume)
  simp only [← integral_mul_const]
  --> ⊢ HI (fun x => ∫ (a : Space), F (update x i a) * w (x i)) (u * v)
  refine ⟨I.integral_prod_left, (integral_prod _ I).symm.trans ((swpI i fun p => F p.1*w p.2).trans ?_)⟩
  --> ⊢ ∫ (p : X8 × Space), F p.1 * w p.2 ∂volume.prod volume = u * v
  rw [integral_prod_mul, a.2, b.2]
lemma slice2 {i j : Fin 8} (n : i ≠ j) (k : Space → Space → ℝ) {U : X8 → ℝ} (ui : ∀ x y, U (update x i y) = U x) (uj : ∀ x y, U (update x j y) = U x) {w : Space → ℝ} (b : HI w 1)
    (I : Integrable fun x : X8 => k (x i) (x j)*U x) : HI (fun x : X8 => k (x i) (x j)*U x) ((∫ y, ∫ z, k y z) * ∫ x, U x*(w (x j)*w (x i))) := by
  have := ((HI.slice ⟨I,rfl⟩ b j).slice b i).2
  --> this : ∫ (x : X8), (fun x => (∫ (y : Space), (∫ (y_1 : Space), k (update (update x i y) j y_1 i) (update (update x i y) j y_1 j) * U (update (update x i y) j y_1)) * w (update x i y j)) * w (x i)) x = (∫ (x : X8), k (x i) (x j) * U x) * 1 * 1
  simp only [update_self, update_of_ne n, update_of_ne n.symm, ui, uj, integral_mul_const, mul_one] at this
  --> this : ∫ (x : X8), (∫ (a : Space) (a_1 : Space), k a a_1) * U x * w (x j) * w (x i) = ∫ (x : X8), k (x i) (x j) * U x
  simp only [mul_assoc, integral_const_mul] at this; /-> this : … * ∫ (a : X8), U a * (w (a j) * w (a i)) = ∫ (x : X8), k (x i) (x j) * U x -/ exact ⟨I, this.symm⟩
lemma sliceR (H : Facts) {g} (hg : g < 7) {i j : Fin 8} (n : i ≠ j) {f h} (hf : BI f) (hh : BI h) {U : X8 → ℝ} (ui : ∀ x y, U (update x i y) = U x) (uj : ∀ x y, U (update x j y) = U x) {w : Space → ℝ} (b : HI w 1)
    (I : Integrable fun x : X8 => f (x i)*h (x j)*U x) : HI (fun x : X8 => gs g (‖x i-x j‖^2)*(f (x i)*h (x j)*U x)) (KR g f h * ∫ x, U x*(w (x j)*w (x i))) := by
  simp only [gs, KRe, Finset.sum_mul]; refine HI.sum _ fun k l => ?_
  --> k : ℕ;  l : k ∈ range (nk g)
  --> ⊢ HI (fun x => kc g k * rexp (-kt g k * ‖x i - x j‖ ^ 2) * (f (x i) * h (x j) * U x)) (kc g k * ((K (kt g k)) f) h * …)
  have p := gerrB H hg k l
  --> p : 0 ≤ kt g k
  refine ((slice2 n (fun y z => f y*(h z*exp (-kt g k*‖y-z‖^2))) ui uj b ?_).cmul (kc g k)).cg (fun x => by ring) ?_
  --> ⊢ Integrable (fun x => f (x i) * (h (x j) * rexp (-kt g k * ‖x i - x j‖ ^ 2)) * U x) volume
  · exact (I.mul_bdd (Continuous.aestronglyMeasurable (by fun_prop)) (.of_forall fun x => exb p ‖x i-x j‖)).congr (.of_forall fun x => by ring)
  --> ⊢ kc g k * ((∫ (y : Space) (z : Space), f y * (h z * rexp (-kt g k * ‖y - z‖ ^ 2))) * …) = kc g k * ((K (kt g k)) f) h * ∫ (x : X8), U x * (w (x j) * w (x i))
  · simp only [Kp p hf hh, integral_const_mul, mul_assoc]
def cf (i : Fin 8) (f : Space → ℝ) (ψ : X8 → ℝ) (x : X8) := ∫ y, f y * ψ (update x i y)
@[simp] lemma cfU (i f ψ x y) : cf i f ψ (update x i y) = cf i f ψ x := by simp [cf]
def EE (i : Fin 8) (f g : Space → ℝ) (ψ : X8 → ℝ) (x : X8) := f (x i) * cf i g ψ x
section
variable {f g f' g' : Space → ℝ} {ψ χ : X8 → ℝ} {i j : Fin 8}
lemma cfB (i x) (a : BI f) (b : BI ψ) : BI fun y => f y * ψ (update x i y) := a.mulb (b.m.comp (measurable_update x)) (b.b.imp fun _ k _ => k _)
lemma BI.at (b : BI ψ) (a : BI f) (i) : BI fun x : X8 => ψ x * f (x i) := b.mulb (a.m.comp (measurable_pi_apply i)) (a.b.imp fun _ k _ => k _)
lemma EEB (i) (a : BI f) (b : BI g) (c : BI ψ) : BI (EE i f g ψ) := by
  refine ⟨(a.m.comp (measurable_pi_apply i)).mul ?_, ?_, ?_⟩
  --> ⊢ Measurable (cf i g ψ)
  · exact (((b.m.comp measurable_snd).mul (c.m.comp (measurable_update' (a := i)))).stronglyMeasurable.integral_prod_right' (ν := volume)).measurable
  --> ⊢ Integrable (EE i f g ψ) volume
  · refine ((c.at b i).hi.slice a.hi i).1.congr (.of_forall fun x => ?_); /-> x : X8  ⊢ (fun x => (∫ (y : Space), ψ (update x i y) * g (update x i y i)) * f (x i)) x = EE i f g ψ x -/ simp [EE, cf, mul_comm]
  --> ⊢ ∃ C, ∀ (x : X8), ‖EE i f g ψ x‖ ≤ C
  obtain ⟨A,hA⟩ := a.b; obtain ⟨C,hC⟩ := c.b
  --> A : ℝ;  hA : ∀ (x : Space), ‖f x‖ ≤ A;  C : ℝ;  hC : ∀ (x : X8), ‖ψ x‖ ≤ C
  exact ⟨_, fun x => norm_mul_le_of_le (hA _) (norm_integral_le_of_norm_le (b.i.norm.mul_const C) (.of_forall fun y => norm_mul_le_of_le le_rfl (hC _)))⟩
lemma EEadj (i) (a : BI f) (b : BI g) (c : BI ψ) (d : BI χ) {w : Space → ℝ} (W : HI w 1) : K (-1) (EE i f g ψ) χ = K (-1) ψ (EE i g f χ) := by
  have k {f g ψ χ} (a : BI f) (b : BI g) (c : BI ψ) (d : BI χ) : K (-1) (EE i f g ψ) χ = ∫ x, cf i f χ x*cf i g ψ x*w (x i) := by
    have := (((EEB i a b c).mul d).hi.slice W i).2
    --> this : ∫ (x : X8), (fun x => (∫ (y : Space), EE i f g ψ (update x i y) * χ (update x i y)) * w (x i)) x = (∫ (x : X8), EE i f g ψ x * χ x) * 1
    rw [mul_one] at this; rw [Ki (EEB i a b c) d, ← this]; congr 1; ext x; congr 1
    --> this : … = ∫ (x : X8), EE i f g ψ x * χ x;  x : X8
    --> ⊢ (fun x => (∫ (y : Space), EE i f g ψ (update x i y) * χ (update x i y)) * w (x i)) x = cf i f χ x * cf i g ψ x * w (x i)
    simp only [EE, cfU, update_self, mul_right_comm _ (cf i g ψ x), integral_mul_const]; /-> ⊢ (∫ (a : Space), f a * χ (update x i a)) * w (x i) * cf i g ψ x = cf i f χ x * w (x i) * cf i g ψ x -/ rfl
  rw [Ks _ ψ, k a b c d, k b a d c]; /-> ⊢ ∫ (x : X8), cf i f χ x * cf i g ψ x * w (x i) = ∫ (x : X8), cf i g ψ x * cf i f χ x * w (x i) -/ simp only [mul_comm (cf i f χ _)]
lemma EE2 (n : i ≠ j) (x) : EE i f g (EE j f' g' ψ) x = f (x i)*f' (x j)*cf i g (cf j g' ψ) x := by
  simp only [EE, cf, update_of_ne n.symm, mul_left_comm _ (f' (x j)), integral_const_mul]; /-> ⊢ f' (x j) * (f (x i) * ∫ (a : Space), g a * ∫ (y : Space), g' y * ψ (update (update x i a) j y)) = f (x i) * f' (x j) * ∫ (y : Space), g y * ∫ (y_1 : Space), g' y_1 * ψ (update (update x i y) j y_1) -/ ring
lemma cfC (n : i ≠ j) (a : BI f) (b : BI g) (c : BI ψ) (x) : cf i f (cf j g ψ) x = cf j g (cf i f ψ) x := by
  simp only [cf, ← integral_const_mul, ← mul_assoc]; rw [integral_integral_swap]
  --> ⊢ ∫ (y : Space) (x_1 : Space), f x_1 * g y * ψ (update (update x i x_1) j y) = ∫ (y : Space) (a : Space), g y * f a * ψ (update (update x j y) i a)
  · simp only [update_comm n, mul_comm (f _)]
  --> ⊢ Integrable (uncurry fun y a => f y * g a * ψ (update (update x i y) j a)) (volume.prod volume)
  obtain ⟨C,h⟩ := c.b
  --> C : ℝ;  h : ∀ (x : X8), ‖ψ x‖ ≤ C
  exact (a.i.mul_prod b.i).mul_bdd (c.m.comp (f := fun p : Space × Space => update (update x i p.1) j p.2) (by fun_prop)).aestronglyMeasurable (.of_forall fun _ => h _)
end
structure Orbs (ι : Type) [DecidableEq ι] where
  f : ι → Space → ℝ
  b : ∀ a, BI (f a)
  o : ∀ a b, ∫ x, f a x*f b x = if a = b then 1 else 0
  z : ι
abbrev WW8 := BIs X8
def ip : WW8 →ₗ[ℝ] WW8 →ₗ[ℝ] ℝ := (K (-1)).compl₁₂ (BIs X8).subtype (BIs X8).subtype
lemma ipS (u v) : ip u v = ip v u := Ks _ _ _
lemma ipH (u v : WW8) : HI (fun x => u.1 x*v.1 x) (ip u v) := ⟨(BI.mul u.2 v.2).i, (Ki u.2 v.2).symm⟩
lemma ipP (u) : 0 ≤ ip u u := (ipH u u).2 ▸ integral_nonneg fun _ => mul_self_nonneg _
def PS {κ} [Fintype κ] (A : κ → κ → ℝ) := ∀ x : κ → ℝ, 0 ≤ ∑ p, ∑ q, x p*A p q*x q
namespace Orbs
variable {ι : Type} [DecidableEq ι] [Fintype ι] (O : Orbs ι) {i j : Fin 8}
lemma w : HI (fun x => O.f O.z x*O.f O.z x) 1 := ⟨((O.b _).mul (O.b _)).i, by simp [O.o]⟩
def E (i : Fin 8) (a b : ι) : WW8 →ₗ[ℝ] WW8 where
  toFun v := ⟨EE i (O.f a) (O.f b) v.1, EEB i (O.b a) (O.b b) v.2⟩
  map_add' u v := by ext x; /-> x : X8  ⊢ ↑⟨EE i (O.f a) (O.f b) ↑(u + v), ⋯⟩ x = ↑(⟨EE i (O.f a) (O.f b) ↑u, ⋯⟩ + ⟨EE i (O.f a) (O.f b) ↑v, ⋯⟩) x -/ simp [EE, cf, mul_add, integral_add (cfB i x (O.b b) u.2).i (cfB i x (O.b b) v.2).i]
  map_smul' c v := by ext x; /-> x : X8  ⊢ ↑⟨EE i (O.f a) (O.f b) ↑(c • v), ⋯⟩ x = ↑((RingHom.id ℝ) c • ⟨EE i (O.f a) (O.f b) ↑v, ⋯⟩) x -/ simp [EE, cf, mul_left_comm _ c, integral_const_mul]
lemma Ev (i a b v) : (O.E i a b v).1 = EE i (O.f a) (O.f b) v.1 := rfl
lemma adj (i a b u v) : ip (O.E i a b u) v = ip u (O.E i b a v) := EEadj i (O.b a) (O.b b) u.2 v.2 O.w
lemma mul (i a b c d v) : O.E i a b (O.E i c d v) = (if b = c then (1:ℝ) else 0) • O.E i a d v := by
  ext x; simp only [Ev, Submodule.coe_smul, Pi.smul_apply, EE]; rw [cf]
  --> x : X8
  --> ⊢ O.f a (x i) * ∫ (y : Space), O.f b y * EE i (O.f c) (O.f d) (↑v) (update x i y) = (if b = c then 1 else 0) • (O.f a (x i) * cf i (O.f d) (↑v) x)
  simp only [EE, cfU, update_self, ← mul_assoc, integral_mul_const, O.o, smul_eq_mul]; /-> ⊢ (O.f a (x i) * if b = c then 1 else 0) * cf i (O.f d) (↑v) x = (if b = c then 1 else 0) * O.f a (x i) * cf i (O.f d) (↑v) x -/ ring
lemma com (n : i ≠ j) (a b c d v) : O.E i a b (O.E j c d v) = O.E j c d (O.E i a b v) := by
  ext x; simp only [Ev, EE2 n, EE2 n.symm, cfC n (O.b b) (O.b d) v.2]; /-> x : X8  ⊢ O.f a (x i) * O.f c (x j) * cf j (O.f d) (cf i (O.f b) ↑v) x = O.f c (x j) * O.f a (x i) * cf j (O.f d) (cf i (O.f b) ↑v) x -/ ring
lemma anti (n : i ≠ j) (a b c d) {v : WW8} (h : ∀ x, v.1 (x ∘ Equiv.swap i j) = -v.1 x) : O.E i a b (O.E j c d v) = -O.E i a d (O.E j c b v) := by
  ext x; simp only [Submodule.coe_neg, Pi.neg_apply, Ev, EE2 n]; rw [cfC n (O.b b) (O.b d) v.2]
  --> x : X8
  --> ⊢ O.f a (x i) * O.f c (x j) * cf j (O.f d) (cf i (O.f b) ↑v) x = -(O.f a (x i) * O.f c (x j) * cf i (O.f d) (cf j (O.f b) ↑v) x)
  have this (y z) : v.1 (update (update x j y) i z) = -v.1 (update (update x i y) j z) := by
    rw [← h]; refine congrArg v.1 ?_; funext k; simp only [Function.comp, update_apply, Equiv.swap_apply_def]; /-> k : Fin 8  ⊢ (if k = i then z else if k = j then y else x k) = if (if k = i then j else if k = j then i else k) = j then z else if (if k = i then j else if k = j then i else k) = i then y else x (if k = i then j else if k = j then i else k) -/ grind
  simp only [cf, this, mul_neg, integral_neg]
def op (i : Fin 8) (A : Matrix ι ι ℝ) : WW8 →ₗ[ℝ] WW8 := ∑ p : ι × ι, A p.1 p.2 • O.E i p.1 p.2
lemma opA (i A u v) : ip (O.op i A u) v = ip u (O.op i Aᵀ v) := by
  unfold op; lin; simp only [adj, Fintype.sum_prod_type]; /-> ⊢ ∑ x, ∑ x_1, A x x_1 * (ip u) ((O.E i x_1 x) v) = ∑ x, ∑ x_1, Aᵀ x x_1 * (ip u) ((O.E i x x_1) v) -/ exact sum_comm
lemma opM (i A B v) : O.op i A (O.op i B v) = O.op i (A*B) v := by
  have this (a b) : O.E i a b (O.op i B v) = ∑ d, B b d • O.E i a d v := by simp [op, mul, Fintype.sum_prod_type]
  rw [op]; lin; simp only [this]; rw [op]; lin
  --> ⊢ ∑ x, A x.1 x.2 • ∑ d, B x.2 d • (O.E i x.1 d) v = ∑ x, (A * B) x.1 x.2 • (O.E i x.1 x.2) v
  simp only [Fintype.sum_prod_type, Matrix.mul_apply, sum_smul, smul_sum, mul_smul]; sc a h; /-> a : ι;  h : a ∈ univ  ⊢ ∑ x, ∑ x_1, A a x • B x x_1 • (O.E i a x_1) v = ∑ x, ∑ x_1, A a x_1 • B x_1 x • (O.E i a x) v -/ exact sum_comm
lemma opC (n : i ≠ j) (A B v) : O.op i A (O.op j B v) = O.op j B (O.op i A v) := by
  unfold op; lin; simp only [smul_sum]; rw [sum_comm]; sc p h; sc q k; /-> p : ι × ι;  h : p ∈ univ;  q : ι × ι;  k : q ∈ univ  ⊢ B q.1 q.2 • A p.1 p.2 • (O.E i p.1 p.2) ((O.E j q.1 q.2) v) = A p.1 p.2 • B q.1 q.2 • (O.E j q.1 q.2) ((O.E i p.1 p.2) v) -/ rw [O.com n, smul_comm]
def pairL {κ} [Fintype κ] (G : κ → κ → ℝ) : Matrix κ κ ℝ →ₗ[ℝ] ℝ where
  toFun A := ∑ p, ∑ q, A p q*G p q
  map_add' _ _ := by simp [add_mul, sum_add_distrib]
  map_smul' _ _ := by simp [Finset.mul_sum, mul_assoc]
lemma pairE {κ} [Fintype κ] (G : κ → κ → ℝ) (A) : pairL G A = ∑ p, ∑ q, A p q*G p q := rfl
def g1 (v : WW8) (i : Fin 8) := pairL fun a b => ip v (O.E i a b v)
def g2 (v : WW8) (i j : Fin 8) := pairL fun p q : ι × ι => ip v (O.E i p.1 q.1 (O.E j p.2 q.2 v))
lemma g1e (v i A) : ip v (O.op i A v) = O.g1 v i A := by simp [op, g1, pairE, Fintype.sum_prod_type]
lemma g2e (v i j A B) : ip v (O.op i A (O.op j B v)) = O.g2 v i j (A ⊗ₖ B) := by
  rw [op]; lin; rw [op]; lin; simp only [g2, pairE, Fintype.sum_prod_type, Finset.mul_sum, kronecker_apply, mul_assoc]; sc a h; /-> a : ι;  h : a ∈ univ  ⊢ ∑ x, ∑ x_1, ∑ x_2, A a x * (B x_1 x_2 * (ip v) ((O.E i a x) ((O.E j x_1 x_2) v))) = ∑ x, ∑ x_1, ∑ x_2, A a x_1 * (B x x_2 * (ip v) ((O.E i a x_1) ((O.E j x x_2) v))) -/ exact sum_comm
lemma g2s (v) (n : i ≠ j) (A : Matrix _ _ ℝ) : O.g2 v i j (A.submatrix Prod.swap Prod.swap) = O.g2 v j i A := by
  simp only [g2, pairE]; refine Fintype.sum_equiv (Equiv.prodComm _ _) _ _ fun p => Fintype.sum_equiv (Equiv.prodComm _ _) _ _ fun q => ?_
  --> p q : ι × ι
  --> ⊢ A.submatrix Prod.swap Prod.swap p q * (ip v) ((O.E i p.1 q.1) ((O.E j p.2 q.2) v)) = A ((Equiv.prodComm ι ι) p) ((Equiv.prodComm ι ι) q) * (ip v) ((O.E j ((Equiv.prodComm ι ι) p).1 ((Equiv.prodComm ι ι) q).1) ((O.E i ((Equiv.prodComm ι ι) p).2 ((Equiv.prodComm ι ι) q).2) v))
  rw [O.com n]; /-> ⊢ A.submatrix Prod.swap Prod.swap p q * (ip v) ((O.E j p.2 q.2) ((O.E i p.1 q.1) v)) = … -/ rfl
lemma g2a {v} (h : ∀ a b c d, O.E i a b (O.E j c d v) = -O.E i a d (O.E j c b v)) (A : Matrix _ _ ℝ) : O.g2 v i j (A.submatrix id Prod.swap) = -O.g2 v i j A := by
  simp only [g2, pairE, ← sum_neg_distrib]; sc p k; refine Fintype.sum_equiv (Equiv.prodComm _ _) _ _ fun q => ?_
  --> p : ι × ι;  k : p ∈ univ;  q : ι × ι
  --> ⊢ A.submatrix id Prod.swap p q * (ip v) ((O.E i p.1 q.1) ((O.E j p.2 q.2) v)) = -(A p ((Equiv.prodComm ι ι) q) * (ip v) ((O.E i p.1 ((Equiv.prodComm ι ι) q).1) ((O.E j p.2 ((Equiv.prodComm ι ι) q).2) v)))
  rw [h]; /-> ⊢ A.submatrix id Prod.swap p q * (ip v) (-(O.E i p.1 q.2) ((O.E j p.2 q.1) v)) = … -/ simp
lemma gram (v) (n : i ≠ j) (a b c d) : ip (O.E i O.z a (O.E j O.z b v)) (O.E i O.z c (O.E j O.z d v)) = ip v (O.E i a c (O.E j b d v)) := by
  rw [adj, mul, if_pos rfl, one_smul, adj, ← O.com n, mul, if_pos rfl, one_smul]
lemma g2p (v) (n : i ≠ j) {A : Matrix _ _ ℝ} (h : PS A) : 0 ≤ O.g2 v i j A := by
  simp only [g2, pairE, ← O.gram v n]
  --> ⊢ 0 ≤ ∑ p, ∑ q, A p q * (ip ((O.E i O.z p.1) ((O.E j O.z p.2) v))) ((O.E i O.z q.1) ((O.E j O.z q.2) v))
  rw [← (HI.sum univ fun (p : ι × ι) _ => HI.sum univ fun (q : ι × ι) _ => (ipH (O.E i O.z p.1 (O.E j O.z p.2 v)) (O.E i O.z q.1 (O.E j O.z q.2 v))).cmul (A p q)).2]
  --> ⊢ 0 ≤ ∫ (x : X8), (fun x => ∑ i_1, ∑ i_2, A i_1 i_2 * (↑((O.E i O.z i_1.1) ((O.E j O.z i_1.2) v)) x * ↑((O.E i O.z i_2.1) ((O.E j O.z i_2.2) v)) x)) x
  refine integral_nonneg fun x => (h fun p => (O.E i O.z p.1 (O.E j O.z p.2 v)).1 x).trans_eq ?_
  --> x : X8
  --> ⊢ ∑ p, ∑ q, ↑((O.E i O.z p.1) ((O.E j O.z p.2) v)) x * A p q * ↑((O.E i O.z q.1) ((O.E j O.z q.2) v)) x = …
  sc p k; sc q l; /-> p : ι × ι;  k : p ∈ univ;  q : ι × ι;  l : q ∈ univ  ⊢ … = A p q * (↑((O.E i O.z p.1) ((O.E j O.z p.2) v)) x * ↑((O.E i O.z q.1) ((O.E j O.z q.2) v)) x) -/ ring
lemma pauli (v) (s : Finset (Fin 8)) (h : ∀ i ∈ s, ∀ j ∈ s, i ≠ j → ∀ a b c d, O.E i a b (O.E j c d v) = -O.E i a d (O.E j c b v)) (f : ι → ℝ) :
    ∑ i ∈ s, ip v (O.op i (vecMulVec f f) v) ≤ (f ⬝ᵥ f)*ip v v := by
  rcases (show 0 ≤ f ⬝ᵥ f from sum_nonneg fun _ _ => mul_self_nonneg _).eq_or_lt with z | z
  --> z : 0 = f ⬝ᵥ f
  · simp [dotProduct_self_eq_zero.1 z.symm, op]
  --> z : 0 < f ⬝ᵥ f
  have e : ip (∑ i ∈ s, O.op i (vecMulVec f f) v) (∑ i ∈ s, O.op i (vecMulVec f f) v) = (f ⬝ᵥ f)*ip v (∑ i ∈ s, O.op i (vecMulVec f f) v) := by
    lin; rw [Finset.mul_sum]; sc j hj; rw [sum_eq_single_of_mem j hj]
    --> j : Fin 8;  hj : j ∈ s
    --> ⊢ (ip ((O.op j (vecMulVec f f)) v)) ((O.op j (vecMulVec f f)) v) = f ⬝ᵥ f * (ip v) ((O.op j (vecMulVec f f)) v)
    · rw [opA, opM, g1e, g1e]; /-> ⊢ (O.g1 v j) ((vecMulVec f f)ᵀ * vecMulVec f f) = f ⬝ᵥ f * (O.g1 v j) (vecMulVec f f) -/ simp [vecMulVec_mul_vecMulVec]
    --> j : Fin 8;  hj : j ∈ s
    --> ⊢ ∀ b ∈ s, b ≠ j → (ip ((O.op b (vecMulVec f f)) v)) ((O.op j (vecMulVec f f)) v) = 0
    intro i hi n; rw [opA, g2e, transpose_vecMulVec]
    --> i : Fin 8;  hi : i ∈ s;  n : i ≠ j
    --> ⊢ (O.g2 v i j) (kroneckerMap (fun x1 x2 => x1 * x2) (vecMulVec f f) (vecMulVec f f)) = 0
    have := O.g2a (h i hi j hj n) (vecMulVec f f ⊗ₖ vecMulVec f f)
    --> this : (O.g2 v i j) ((kroneckerMap (fun x1 x2 => x1 * x2) (vecMulVec f f) (vecMulVec f f)).submatrix id Prod.swap) = -(O.g2 v i j) (kroneckerMap (fun x1 x2 => x1 * x2) (vecMulVec f f) (vecMulVec f f))
    rw [show (vecMulVec f f ⊗ₖ vecMulVec f f).submatrix id Prod.swap = vecMulVec f f ⊗ₖ vecMulVec f f by ext p q; simp [vecMulVec_apply]; ring] at this; /-> this : … = -(O.g2 v i j) (kroneckerMap (fun x1 x2 => x1 * x2) (vecMulVec f f) (vecMulVec f f)) -/ linarith
  rw [← map_sum]; generalize ∑ i ∈ s, O.op i (vecMulVec f f) v = u at *
  --> u : ↥WW8;  e : (ip u) u = f ⬝ᵥ f * (ip v) u  ⊢ (ip v) u ≤ f ⬝ᵥ f * (ip v) v
  have := ipP ((f ⬝ᵥ f) • v-u); revert this; lin; rw [e, ipS u v]; intro
  --> this✝ : 0 ≤ f ⬝ᵥ f * (f ⬝ᵥ f * (ip v) v - (ip v) u) - (f ⬝ᵥ f * (ip v) u - f ⬝ᵥ f * (ip v) u)
  apply le_of_mul_le_mul_left _ z; /-> ⊢ f ⬝ᵥ f * (ip v) u ≤ f ⬝ᵥ f * (f ⬝ᵥ f * (ip v) v) -/ linarith
def Q (i : Fin 8) (v : WW8) := v - O.op i 1 v
lemma Qe (i u v) : ip (O.Q i u) (O.Q i v) = ip u (O.Q i v) := by unfold Q; lin; /-> ⊢ (ip u) v - (ip ((O.op i 1) u)) v - ((ip u) ((O.op i 1) v) - (ip ((O.op i 1) u)) ((O.op i 1) v)) = (ip u) v - (ip u) ((O.op i 1) v) -/ simp [opA, opM]
lemma Qc (n : i ≠ j) (A v) : O.op i A (O.Q j v) = O.Q j (O.op i A v) := by simp [Q, O.opC n]
lemma QE (n : i ≠ j) (a b v) : O.E i a b (O.Q j v) = O.Q j (O.E i a b v) := by unfold Q op; lin; /-> ⊢ (O.E i a b) v - ∑ x, 1 x.1 x.2 • (O.E i a b) ((O.E j x.1 x.2) v) = (O.E i a b) v - ∑ x, 1 x.1 x.2 • (O.E j x.1 x.2) ((O.E i a b) v) -/ simp only [O.com n]
lemma Q0 (j v) : ip (O.Q j v) (O.Q j v) = ip v v - O.g1 v j 1 := by rw [Qe, Q, map_sub, g1e]
lemma Q1 (n : i ≠ j) (A v) : ip (O.Q j v) (O.op i A (O.Q j v)) = O.g1 v i A - O.g2 v i j (A ⊗ₖ 1) := by
  rw [O.Qc n, Qe, ← O.Qc n, Q]; lin; /-> ⊢ (ip v) ((O.op i A) v) - (ip v) ((O.op i A) ((O.op j 1) v)) = … -/ rw [g2e, g1e]
lemma g1p (i v) (f : ι → ℝ) : 0 ≤ ip v (O.op i (vecMulVec f f) v) := by
  refine (ipP (O.op i (of fun a b => if a = O.z then f b else 0) v)).trans_eq ?_
  --> ⊢ (ip ((O.op i (of fun a b => if a = O.z then f b else 0)) v)) ((O.op i (of fun a b => if a = O.z then f b else 0)) v) = (ip v) ((O.op i (vecMulVec f f)) v)
  rw [opA, opM]; congr 3; ext a b; /-> a b : ι  ⊢ (…ᵀ * of …) a b = vecMulVec f f a b -/ simp [Matrix.mul_apply, vecMulVec_apply]
def prs (e : ℕ) (j : Fin 8) : Finset (Fin 8) := {i | i ≠ j ∧ (i.val/4+j.val/4)%2 = e}
lemma prn {e} (h : i ∈ prs e j) : i ≠ j := (mem_filter.1 h).2.1
def γ (v : WW8) := ∑ i, O.g1 v i
def Γ (v : WW8) (e : ℕ) := ∑ j, ∑ i ∈ prs e j, O.g2 v i j
end Orbs
structure Feas {ι : Type} [DecidableEq ι] [Fintype ι] (γ : Matrix ι ι ℝ →ₗ[ℝ] ℝ) (Γ : ℕ → Matrix (ι × ι) (ι × ι) ℝ →ₗ[ℝ] ℝ) : Prop where
  g0 : ∀ A (c : ℝ), 0 ≤ c^2+2*c*γ A+γ (Aᵀ*A)+Γ 0 (Aᵀ ⊗ₖ A)+Γ 1 (Aᵀ ⊗ₖ A)
  g1 : ∀ A : Matrix ι ι ℝ, 0 ≤ γ (Aᵀ*A)+Γ 0 (Aᵀ ⊗ₖ A)-Γ 1 (Aᵀ ⊗ₖ A)
  c : ∀ e : ℕ, e < 2 → ∀ f, 0 ≤ (3+e)*γ (vecMulVec f f) - Γ e (vecMulVec f f ⊗ₖ 1)
  p : ∀ e : ℕ, e < 2 → ∀ f, (3+e)*γ (vecMulVec f f) - Γ e (vecMulVec f f ⊗ₖ 1) ≤ (f ⬝ᵥ f)*(8-γ 1)
  q : ∀ e : ℕ, e < 2 → 0 ≤ (3+e)*(8-2*γ 1)+Γ e 1
  o : ∀ A : Matrix ι ι ℝ, PS A → 0 ≤ γ A
  n : γ 1 ≤ 8
  d : ∀ e (A : Matrix _ _ ℝ), PS A → 0 ≤ Γ e A
  s : ∀ e (A : Matrix _ _ ℝ), Γ e (A.submatrix Prod.swap Prod.swap) = Γ e A
  a : ∀ A : Matrix _ _ ℝ, Γ 0 (A.submatrix id Prod.swap) = -Γ 0 A
open Orbs in
macro "ex8" : tactic => `(tactic| (simp only [Orbs.γ, Orbs.Γ, LinearMap.sum_apply]; simp only [Orbs.prs, Finset.sum_filter, Fin.sum_univ_eight]; simp; intro; linarith))
open Orbs in
lemma feas {ι : Type} [DecidableEq ι] [Fintype ι] (O : Orbs ι) (v : WW8) (N : ip v v = 1) (P : Pauli 4 v.1) : Feas (O.γ v) (O.Γ v) := by
  have G (s : Fin 8 → ℝ) (A) (c : ℝ) : 0 ≤ c^2+2*c*(∑ i, s i*O.g1 v i A) + ∑ i, s i*∑ j, s j*if i = j then O.g1 v i (Aᵀ*A) else O.g2 v i j (Aᵀ ⊗ₖ A) := by
    have e (i j) : ip (O.op i A v) (O.op j A v) = if i = j then O.g1 v i (Aᵀ*A) else O.g2 v i j (Aᵀ ⊗ₖ A) := by
      rw [opA]; split_ifs with h; rw [h, opM, g1e]; /-> h : ¬i = j  ⊢ (ip v) ((O.op i Aᵀ) ((O.op j A) v)) = (O.g2 v i j) (kroneckerMap (fun x1 x2 => x1 * x2) Aᵀ A) -/ rw [g2e]
    have := ipP (c • v+∑ i, s i • O.op i A v)
    --> this : 0 ≤ (ip (c • v + ∑ i, s i • (O.op i A) v)) (c • v + ∑ i, s i • (O.op i A) v)
    simp only [map_add, map_smul, LinearMap.add_apply, LinearMap.smul_apply, smul_eq_mul, N] at this
    --> this : 0 ≤ c * (c * 1 + (ip (∑ i, s i • (O.op i A) v)) v) + (c * (ip v) (∑ i, s i • (O.op i A) v) + (ip (∑ i, s i • (O.op i A) v)) (∑ i, s i • (O.op i A) v))
    rw [b2, ipS _ v, br] at this; simp only [e, g1e] at this; /-> this : 0 ≤ c * (c * 1 + ∑ x, s x * (O.g1 v x) A) + (c * ∑ x, s x * (O.g1 v x) A + ∑ x, s x * ∑ x_1, s x_1 * if x = x_1 then (O.g1 v x) (Aᵀ * A) else (O.g2 v x x_1) (kroneckerMap (fun x1 x2 => x1 * x2) Aᵀ A)) -/ linarith
  constructor
  --> ⊢ ∀ (A : Matrix ι ι ℝ) (c : ℝ), 0 ≤ c ^ 2 + 2 * c * (O.γ v) A + (O.γ v) (Aᵀ * A) + (O.Γ v 0) (kroneckerMap (fun x1 x2 => x1 * x2) Aᵀ A) + (O.Γ v 1) (kroneckerMap (fun x1 x2 => x1 * x2) Aᵀ A)
  · intro A c; have := G (fun _ => 1) A c; revert this; /-> A : Matrix ι ι ℝ;  c : ℝ  ⊢ (0 ≤ c ^ 2 + 2 * c * ∑ i, 1 * (O.g1 v i) A + ∑ i, 1 * ∑ j, 1 * if i = j then (O.g1 v i) (Aᵀ * A) else (O.g2 v i j) …) → 0 ≤ c ^ 2 + 2 * c * (O.γ v) A + (O.γ v) (Aᵀ * A) + (O.Γ v 0) … + (O.Γ v 1) (kroneckerMap (fun x1 x2 => x1 * x2) Aᵀ A) -/ ex8
  --> ⊢ ∀ (A : Matrix ι ι ℝ), 0 ≤ (O.γ v) (Aᵀ * A) + (O.Γ v 0) (kroneckerMap (fun x1 x2 => x1 * x2) Aᵀ A) - (O.Γ v 1) (kroneckerMap (fun x1 x2 => x1 * x2) Aᵀ A)
  · intro A; have := G (fun i => if i.val < 4 then 1 else -1) A 0; revert this; /-> A : Matrix ι ι ℝ  ⊢ (0 ≤ 0 ^ 2 + 2 * 0 * ∑ i, (if ↑i < 4 then 1 else -1) * (O.g1 v i) A + ∑ i, (if ↑i < 4 then 1 else -1) * ∑ j, (if ↑j < 4 then 1 else -1) * if i = j then (O.g1 v i) (Aᵀ * A) else (O.g2 v i j) …) → 0 ≤ (O.γ v) (Aᵀ * A) + (O.Γ v 0) … - (O.Γ v 1) (kroneckerMap (fun x1 x2 => x1 * x2) Aᵀ A) -/ ex8
  --> ⊢ ∀ e < 2, ∀ (f : ι → ℝ), 0 ≤ (3 + ↑e) * (O.γ v) (vecMulVec f f) - (O.Γ v e) (kroneckerMap (fun x1 x2 => x1 * x2) (vecMulVec f f) 1)
  · intro e h f
    --> e : ℕ;  h : e < 2;  f : ι → ℝ
    have := sum_nonneg (s := univ) fun j _ => sum_nonneg (s := prs e j) fun i k => (O.g1p i _ f).trans_eq (O.Q1 (prn k) _ v)
    --> this : 0 ≤ ∑ i, ∑ i_1 ∈ prs e i, ((O.g1 v i_1) (vecMulVec f f) - (O.g2 v i_1 i) (kroneckerMap (fun x1 x2 => x1 * x2) (vecMulVec f f) 1))
    revert this; /-> ⊢ 0 ≤ ∑ i, ∑ i_1 ∈ prs e i, ((O.g1 v i_1) (vecMulVec f f) - (O.g2 v i_1 i) …) → 0 ≤ (3 + ↑e) * (O.γ v) (vecMulVec f f) - (O.Γ v e) (kroneckerMap (fun x1 x2 => x1 * x2) (vecMulVec f f) 1) -/ interval_cases e <;> ex8
  --> ⊢ ∀ e < 2, ∀ (f : ι → ℝ), (3 + ↑e) * (O.γ v) (vecMulVec f f) - (O.Γ v e) (kroneckerMap (fun x1 x2 => x1 * x2) (vecMulVec f f) 1) ≤ f ⬝ᵥ f * (8 - (O.γ v) 1)
  · intro e h f
    --> e : ℕ;  h : e < 2;  f : ι → ℝ
    have this (j) : ∑ i ∈ prs e j, (O.g1 v i (vecMulVec f f) - O.g2 v i j (vecMulVec f f ⊗ₖ 1)) ≤ (f ⬝ᵥ f)*(1-O.g1 v j 1) := by
      have := O.pauli (O.Q j v) (prs e j) (fun i x k y n a b c d => by
        --> i : Fin 8;  x : i ∈ prs e j;  k : Fin 8;  y : k ∈ prs e j;  n : i ≠ k;  a b c d : ι
        --> ⊢ (O.E i a b) ((O.E k c d) (O.Q j v)) = -(O.E i a d) ((O.E k c b) (O.Q j v))
        simp only [O.QE (prn x), O.QE (prn y)]
        --> ⊢ O.Q j ((O.E i a b) ((O.E k c d) v)) = -O.Q j ((O.E i a d) ((O.E k c b) v))
        rw [O.anti n a b c d (P i k n (by simp [prs] at x y; omega))]; simp [Q]; abel) f
      --> this : ∑ i ∈ prs e j, (ip (O.Q j v)) ((O.op i (vecMulVec f f)) (O.Q j v)) ≤ f ⬝ᵥ f * (ip (O.Q j v)) (O.Q j v)
      rwa [Q0, N, sum_congr rfl fun i k => O.Q1 (prn k) _ v] at this
    have := sum_le_sum (s := univ) fun j _ => this j
    --> this : ∑ i, ∑ i_1 ∈ prs e i, ((O.g1 v i_1) (vecMulVec f f) - (O.g2 v i_1 i) …) ≤ ∑ i, f ⬝ᵥ f * (1 - (O.g1 v i) 1)
    revert this; /-> this : ∀ (j : Fin 8), ∑ i ∈ prs e j, ((O.g1 v i) (vecMulVec f f) - (O.g2 v i j) …) ≤ f ⬝ᵥ f * (1 - (O.g1 v j) 1)  ⊢ ∑ i, ∑ i_1 ∈ prs e i, ((O.g1 v i_1) (vecMulVec f f) - (O.g2 v i_1 i) …) ≤ ∑ i, f ⬝ᵥ f * (1 - (O.g1 v i) 1) → (3 + ↑e) * (O.γ v) (vecMulVec f f) - (O.Γ v e) (kroneckerMap (fun x1 x2 => x1 * x2) (vecMulVec f f) 1) ≤ f ⬝ᵥ f * (8 - (O.γ v) 1) -/ interval_cases e <;> ex8
  --> ⊢ ∀ e < 2, 0 ≤ (3 + ↑e) * (8 - 2 * (O.γ v) 1) + (O.Γ v e) 1
  · intro e h
    --> e : ℕ;  h : e < 2
    have : 0 ≤ ∑ j, ∑ i ∈ prs e j, (1-O.g1 v j 1-(O.g1 v i 1-O.g2 v i j 1)) := sum_nonneg fun j _ => sum_nonneg fun i k => (ipP (O.Q i (O.Q j v))).trans_eq (by
      --> j : Fin 8;  x✝ : j ∈ univ;  i : Fin 8;  k : i ∈ prs e j
      --> ⊢ (ip (O.Q i (O.Q j v))) (O.Q i (O.Q j v)) = 1 - (O.g1 v j) 1 - ((O.g1 v i) 1 - (O.g2 v i j) 1)
      rw [Q0, Q0, ← O.g1e (O.Q j v), O.Q1 (prn k), N, one_kronecker_one])
    revert this; /-> ⊢ 0 ≤ ∑ j, ∑ i ∈ prs e j, (1 - (O.g1 v j) 1 - ((O.g1 v i) 1 - (O.g2 v i j) 1)) → … -/ interval_cases e <;> ex8
  --> ⊢ ∀ (A : Matrix ι ι ℝ), PS A → 0 ≤ (O.γ v) A
  · intro A h; unfold Orbs.γ; lin; refine sum_nonneg fun i _ => ?_
    --> A : Matrix ι ι ℝ;  h : PS A;  i : Fin 8;  x✝ : i ∈ univ  ⊢ 0 ≤ (O.g1 v i) A
    have := (HI.sum univ fun p _ => HI.sum univ fun q _ => (ipH (O.E i O.z p v) (O.E i O.z q v)).cmul (A p q)).2
    --> this : ∫ (x : X8), (fun x => ∑ i_1, ∑ i_2, A i_1 i_2 * (↑((O.E i O.z i_1) v) x * ↑((O.E i O.z i_2) v) x)) x = ∑ i_1, ∑ i_2, A i_1 i_2 * (ip ((O.E i O.z i_1) v)) ((O.E i O.z i_2) v)
    simp only [adj, Orbs.mul, if_true, one_smul] at this
    --> this : ∫ (x : X8), … = ∑ x, ∑ x_1, A x x_1 * (ip v) ((O.E i x x_1) v)
    refine le_of_le_of_eq (integral_nonneg fun x => (h fun p => (O.E i O.z p v).1 x).trans_eq ?_) this
    --> x : X8
    --> ⊢ ∑ p, ∑ q, ↑((O.E i O.z p) v) x * A p q * ↑((O.E i O.z q) v) x = ∑ i_1, ∑ i_2, A i_1 i_2 * (↑((O.E i O.z i_1) v) x * ↑((O.E i O.z i_2) v) x)
    sc p k; sc q l; /-> p : ι;  k : p ∈ univ;  q : ι;  l : q ∈ univ  ⊢ ↑((O.E i O.z p) v) x * A p q * ↑((O.E i O.z q) v) x = A p q * (↑((O.E i O.z p) v) x * ↑((O.E i O.z q) v) x) -/ ring
  --> ⊢ (O.γ v) 1 ≤ 8
  · have := sum_nonneg (s := univ) fun j _ => (ipP _).trans_eq (O.Q0 j v)
    --> this : 0 ≤ ∑ i, ((ip v) v - (O.g1 v i) 1)
    simpa [N, Orbs.γ] using this
  --> ⊢ ∀ (e : ℕ) (A : Matrix (ι × ι) (ι × ι) ℝ), PS A → 0 ≤ (O.Γ v e) A
  · intro e A h; unfold Orbs.Γ; lin; /-> e : ℕ;  A : Matrix (ι × ι) (ι × ι) ℝ;  h : PS A  ⊢ 0 ≤ ∑ x, ∑ d ∈ prs e x, (O.g2 v d x) A -/ exact sum_nonneg fun j _ => sum_nonneg fun i k => O.g2p v (prn k) h
  --> ⊢ ∀ (e : ℕ) (A : Matrix (ι × ι) (ι × ι) ℝ), (O.Γ v e) (A.submatrix Prod.swap Prod.swap) = (O.Γ v e) A
  · intro e A; unfold Orbs.Γ; lin
    --> e : ℕ;  A : Matrix (ι × ι) (ι × ι) ℝ
    --> ⊢ ∑ x, ∑ d ∈ prs e x, (O.g2 v d x) (A.submatrix Prod.swap Prod.swap) = ∑ x, ∑ d ∈ prs e x, (O.g2 v d x) A
    rw [sum_congr rfl fun j _ => sum_congr rfl fun i k => O.g2s v (prn k) A]
    --> ⊢ ∑ j, ∑ i ∈ prs e j, (O.g2 v j i) A = ∑ x, ∑ d ∈ prs e x, (O.g2 v d x) A
    exact sum_comm' fun i j => by simp [prs, add_comm, eq_comm]
  --> ⊢ ∀ (A : Matrix (ι × ι) (ι × ι) ℝ), (O.Γ v 0) (A.submatrix id Prod.swap) = -(O.Γ v 0) A
  · intro A; unfold Orbs.Γ; lin; simp only [← sum_neg_distrib]; sc j h; sc i k
    --> A : Matrix (ι × ι) (ι × ι) ℝ;  j : Fin 8;  h : j ∈ univ;  i : Fin 8;  k : i ∈ prs 0 j
    --> ⊢ (O.g2 v i j) (A.submatrix id Prod.swap) = -(O.g2 v i j) A
    exact O.g2a (fun a b c d => O.anti (prn k) a b c d (P i j (prn k) (by simp [prs] at k; omega))) A
end
end
section
open MeasureTheory Numerics Finset Real
noncomputable section
set_option maxHeartbeats 1000000
set_option maxRecDepth 10000
open Function Matrix
open scoped Kronecker
abbrev Ix (g : ℕ) := Fin (nM g)
abbrev Px (g : ℕ) := Ix g × Ix g
def YM (g : ℕ) : Matrix (Px g) (Px g) ℝ := of fun p q => YY g p.1 p.2 q.1 q.2
def yE (g b u : ℕ) (p : Px g) := ye g b u p.1 p.2
def yL (g b k : ℕ) : Px g → ℝ := ∑ r ∈ range (yl g b k), yv (yo g b k+r) • yE g b (ys g b k+r)
def RM (g : ℕ) : Matrix (Px g) (Px g) ℝ := of fun p q => RR g p.1 q.1 p.2 q.2
def RB (g : ℕ) : (Px g → ℝ) →ₗ[ℝ] (Px g → ℝ) →ₗ[ℝ] ℝ := Matrix.toBilin' (RM g)
lemma psdPull {κ} [Fintype κ] {n A} (h : psd n A) (f : κ → ℕ) (x : κ → ℝ) (l : ∀ p, x p ≠ 0 → f p < n) : 0 ≤ ∑ p, ∑ q, x p*A (f p) (f q)*x q := by
  have k (F : ℕ → ℝ) : ∑ u ∈ range n, (∑ p, if f p = u then x p else 0)*F u = ∑ p, x p*F (f p) := by
    simp only [Finset.sum_mul]; rw [sum_comm]; sc p h; by_cases z : x p = 0; simp [z]; /-> p : κ;  h : p ∈ univ;  z : ¬x p = 0  ⊢ ∑ x_1 ∈ range n, (if f p = x_1 then x p else 0) * F x_1 = x p * F (f p) -/ simp [l p z]
  have := h fun u => ∑ p, if f p = u then x p else 0
  --> this : 0 ≤ ∑ i ∈ range n, ∑ j ∈ range n, (∑ p, if f p = i then x p else 0) * A i j * ∑ p, if f p = j then x p else 0
  simp only [mul_assoc, ← Finset.mul_sum] at this ⊢
  --> this : 0 ≤ ∑ x_1 ∈ range n, (∑ p, if f p = x_1 then x p else 0) * ∑ i ∈ range n, A x_1 i * ∑ p, if f p = i then x p else 0
  --> ⊢ 0 ≤ ∑ x_1, x x_1 * ∑ i, A (f x_1) (f i) * x i
  simpa only [mul_comm (A _ _), k] using this
lemma frobB {n} (A : ℕ → ℕ → ℝ) {e : ℝ} (p : 0 ≤ e) (h : ∑ k ∈ range n, ∑ l ∈ range n, (A k l-if k = l then 1 else 0)^2 ≤ e^2) (x : ℕ → ℝ) : ∑ k ∈ range n, ∑ l ∈ range n, x k*A k l*x l ≤ (1+e)*∑ k ∈ range n, x k^2 := by
  have := sum_mul_sq_le_sq_mul_sq (range n ×ˢ range n) (fun p => A p.1 p.2-if p.1 = p.2 then 1 else 0) fun p => x p.1*x p.2
  --> this : (∑ i ∈ range n ×ˢ range n, (A i.1 i.2 - if i.1 = i.2 then 1 else 0) * (x i.1 * x i.2)) ^ 2 ≤ (∑ i ∈ range n ×ˢ range n, (A i.1 i.2 - if i.1 = i.2 then 1 else 0) ^ 2) * ∑ i ∈ range n ×ˢ range n, (x i.1 * x i.2) ^ 2
  simp only [sum_product, mul_pow, ← sum_mul_sum] at this
  --> this : (∑ x_1 ∈ range n, ∑ x_2 ∈ range n, (A x_1 x_2 - if x_1 = x_2 then 1 else 0) * (x x_1 * x x_2)) ^ 2 ≤ (∑ x ∈ range n, ∑ x_1 ∈ range n, (A x x_1 - if x = x_1 then 1 else 0) ^ 2) * ((∑ i ∈ range n, x i ^ 2) * ∑ i ∈ range n, x i ^ 2)
  grw [h] at this; rw [← pow_two, ← mul_pow] at this
  --> this : … ≤ (e * ∑ i ∈ range n, x i ^ 2) ^ 2
  have := (abs_le_of_sq_le_sq' this (by positivity)).2
  --> this : ∑ x_1 ∈ range n, … ≤ e * ∑ i ∈ range n, x i ^ 2
  rw [add_mul, one_mul]; grw [← this]; rw [← sum_add_distrib]; apply le_of_eq; sc k h
  --> k : ℕ;  h : k < n
  --> ⊢ ∑ l ∈ range n, x k * A k l * x l = x k ^ 2 + ∑ x_1 ∈ range n, (A k x_1 - if k = x_1 then 1 else 0) * (x k * x x_1)
  simp [sub_mul, h, pow_two]; sc l m; /-> l : ℕ;  m : l < n  ⊢ x k * A k l * x l = A k l * (x k * x l) -/ ring
variable (H : Facts) {g : ℕ} (hg : g < 2)
include H hg
lemma yeZ {b u a c} (hb : b < 8) (hu : u < yn g b) (n : ye g b u a c ≠ 0) : cls g a c = b%4 ∧ (u = yk g b a c 0 ∨ u = yk g b a c 1) := by
  obtain ⟨t,h,k⟩ := exists_ne_zero_of_sum_ne_zero n; rw [Finset.mem_range] at h
  --> t : ℕ;  h : t < 2
  --> k : yw g b u t * (↑(if a = ya g b u t ∧ c = yb g b u t then 1 else 0) + ysg b * ↑(if a = yb g b u t ∧ c = ya g b u t then 1 else 0)) ≠ 0
  have x := ((H.fy g hg b hb u hu).2 t h).2.2; have y := H.fyk2 g hg b hb u hu t h
  --> x : cx (oc g (ya g b u t)) (oc g (yb g b u t)) = b % 4
  --> y : (u = yk g b (ya g b u t) (yb g b u t) 0 ∨ u = yk g b (ya g b u t) (yb g b u t) 1) ∧ (u = yk g b (yb g b u t) (ya g b u t) 0 ∨ u = yk g b (yb g b u t) (ya g b u t) 1)
  by_cases p : a = ya g b u t ∧ c = yb g b u t
  --> p : a = ya g b u t ∧ c = yb g b u t
  · rw [p.1, p.2]; /-> ⊢ cls g (ya g b u t) (yb g b u t) = b % 4 ∧ (u = yk g b (ya g b u t) (yb g b u t) 0 ∨ u = yk g b (ya g b u t) (yb g b u t) 1) -/ exact ⟨x, y.1⟩
  --> p : ¬(a = ya g b u t ∧ c = yb g b u t)
  by_cases q : a = yb g b u t ∧ c = ya g b u t
  --> q : a = yb g b u t ∧ c = ya g b u t
  · rw [q.1, q.2]; /-> ⊢ cls g (yb g b u t) (ya g b u t) = b % 4 ∧ (u = yk g b (yb g b u t) (ya g b u t) 0 ∨ u = yk g b (yb g b u t) (ya g b u t) 1) -/ exact ⟨(cxs _ _).trans x, y.2⟩
  --> q : ¬(a = yb g b u t ∧ c = ya g b u t)
  simp [p, q] at k
lemma YMe (p q) : YM g p q = ∑ b ∈ range 8, ∑ k ∈ range (yn g b), yL g b k p*yL g b k q := by
  rw [YM, of_apply, YY]; sc b hb
  --> b : ℕ;  hb : b < 8
  --> ⊢ (if cls g ↑p.1 ↑p.2 = b % 4 ∧ cls g ↑q.1 ↑q.2 = b % 4 then ∑ s ∈ range 2, yt g b (↑p.1) (↑p.2) s * ∑ t ∈ range 2, yt g b (↑q.1) (↑q.2) t * YE g b (yk g b (↑p.1) (↑p.2) s) (yk g b (↑q.1) (↑q.2) t) else 0) = …
  have e1 {k} (h : k < yn g b) (p) : yL g b k p = ∑ u ∈ range (yn g b), Ym g b u k*yE g b u p := by
    have l := (H.fy g hg b hb k h).1
    --> l : ys g b k + yl g b k ≤ yn g b
    simp only [Ym, ite_mul, zero_mul]; rw [← sum_filter, show filter _ _ = Ico (ys g b k) (ys g b k+yl g b k) by ext; simp; omega, sum_Ico_eq_sum_range]; /-> ⊢ yL g b k p = ∑ k_1 ∈ range (ys g b k + yl g b k - ys g b k), yv (yo g b k + (ys g b k + k_1 - ys g b k)) * yE g b (ys g b k + k_1) p -/ simp [yL]
  have e2 {u v} (hu : u < yn g b) (hv : v < yn g b) : YE g b u v = ∑ k ∈ range (yn g b), Ym g b u k*Ym g b v k := by
    have z {k} (h : k < yn g b) (n : Ym g b u k*Ym g b v k ≠ 0) := And.intro ((H.fys g hg b hb k h u hu).resolve_left (left_ne_zero_of_mul n)) ((H.fys g hg b hb k h v hv).resolve_left (right_ne_zero_of_mul n))
    --> z : ∀ {k : ℕ}, k < yn g b → Ym g b u k * Ym g b v k ≠ 0 → (yz g b u = yz g b k ∧ yz g b u ≤ k ∧ k ≤ u) ∧ yz g b v = yz g b k ∧ yz g b v ≤ k ∧ k ≤ v
    unfold YE; split_ifs with n
    --> n : u < yn g b ∧ v < yn g b ∧ yz g b u = yz g b v
    --> ⊢ ∑ k ∈ range (min (min u v + 1) (yn g b) - yz g b u), Ym g b u (yz g b u + k) * Ym g b v (yz g b u + k) = …
    · rw [← sum_Ico_eq_sum_range fun k => Ym g b u k*Ym g b v k]
      --> ⊢ ∑ k ∈ Ico (yz g b u) (min (min u v + 1) (yn g b)), Ym g b u k * Ym g b v k = …
      refine sum_subset (fun k h => by rw [Finset.mem_Ico] at h; rw [Finset.mem_range]; omega) fun k h l => ?_
      --> k : ℕ;  h : k ∈ range (yn g b);  l : k ∉ Ico (yz g b u) (min (min u v + 1) (yn g b))
      --> ⊢ Ym g b u k * Ym g b v k = 0
      rw [Finset.mem_Ico] at l; rw [Finset.mem_range] at h; by_contra m; have := z h m; /-> h : k < yn g b;  l : ¬(yz g b u ≤ k ∧ k < min (min u v + 1) (yn g b));  m : ¬Ym g b u k * Ym g b v k = 0;  this : (yz g b u = yz g b k ∧ yz g b u ≤ k ∧ k ≤ u) ∧ yz g b v = yz g b k ∧ yz g b v ≤ k ∧ k ≤ v  ⊢ False -/ omega
    --> n : ¬(u < yn g b ∧ v < yn g b ∧ yz g b u = yz g b v)
    --> ⊢ 0 = ∑ k ∈ range (yn g b), Ym g b u k * Ym g b v k
    · refine (sum_eq_zero fun k h => ?_).symm
      --> k : ℕ;  h : k ∈ range (yn g b)  ⊢ Ym g b u k * Ym g b v k = 0
      rw [Finset.mem_range] at h; by_contra m; have := z h m; /-> h : k < yn g b;  m : ¬Ym g b u k * Ym g b v k = 0;  this : (yz g b u = yz g b k ∧ yz g b u ≤ k ∧ k ≤ u) ∧ yz g b v = yz g b k ∧ yz g b v ≤ k ∧ k ≤ v  ⊢ False -/ omega
  have e3 (p : Px g) (F : ℕ → ℝ) : ∑ u ∈ range (yn g b), yE g b u p*F u = if cls g p.1 p.2 = b%4 then ∑ s ∈ range 2, yt g b p.1 p.2 s*F (yk g b p.1 p.2 s) else 0 := by
    obtain ⟨x,y,z⟩ := H.fyk g hg b hb _ p.1.2 _ p.2.2
    --> x : yk g b (↑p.1) (↑p.2) 0 ≠ yk g b (↑p.1) (↑p.2) 1;  y : yk g b (↑p.1) (↑p.2) 0 < yn g b
    --> z : yk g b (↑p.1) (↑p.2) 1 < yn g b
    split_ifs with n
    --> n : cls g ↑p.1 ↑p.2 = b % 4
    --> ⊢ ∑ u ∈ range (yn g b), yE g b u p * F u = ∑ s ∈ range 2, yt g b (↑p.1) (↑p.2) s * F (yk g b (↑p.1) (↑p.2) s)
    · rw [sum_eq_add_of_mem _ _ (mem_range.2 y) (mem_range.2 z) x]; /-> ⊢ yE g b (yk g b (↑p.1) (↑p.2) 0) p * F (yk g b (↑p.1) (↑p.2) 0) + yE g b (yk g b (↑p.1) (↑p.2) 1) p * F (yk g b (↑p.1) (↑p.2) 1) = … -/ simp [sum_range_succ, yt, yE]
      --> ⊢ ∀ c ∈ range (yn g b), c ≠ yk g b (↑p.1) (↑p.2) 0 ∧ c ≠ yk g b (↑p.1) (↑p.2) 1 → yE g b c p * F c = 0
      intro u h k; by_contra m; have := (yeZ H hg hb (mem_range.1 h) (left_ne_zero_of_mul m)).2; /-> u : ℕ;  h : u ∈ range (yn g b);  k : u ≠ yk g b (↑p.1) (↑p.2) 0 ∧ u ≠ yk g b (↑p.1) (↑p.2) 1;  m : ¬yE g b u p * F u = 0;  this : u = yk g b (↑p.1) (↑p.2) 0 ∨ u = yk g b (↑p.1) (↑p.2) 1  ⊢ False -/ omega
    --> n : ¬cls g ↑p.1 ↑p.2 = b % 4  ⊢ ∑ u ∈ range (yn g b), yE g b u p * F u = 0
    · refine sum_eq_zero fun u h => ?_; by_contra m; /-> u : ℕ;  h : u ∈ range (yn g b);  m : ¬yE g b u p * F u = 0  ⊢ False -/ exact n (yeZ H hg hb (mem_range.1 h) (left_ne_zero_of_mul m)).1
  trans ∑ u ∈ range (yn g b), yE g b u p*∑ v ∈ range (yn g b), yE g b v q*YE g b u v
  --> ⊢ … = ∑ u ∈ range (yn g b), yE g b u p * ∑ v ∈ range (yn g b), yE g b v q * YE g b u v
  · simp only [e3]; /-> ⊢ … = if cls g ↑p.1 ↑p.2 = b % 4 then ∑ s ∈ range 2, yt g b (↑p.1) (↑p.2) s * if cls g ↑q.1 ↑q.2 = b % 4 then ∑ s_1 ∈ range 2, yt g b (↑q.1) (↑q.2) s_1 * YE g b (yk g b (↑p.1) (↑p.2) s) (yk g b (↑q.1) (↑q.2) s_1) else 0 else 0 -/ by_cases x : cls g p.1 p.2 = b%4 <;> by_cases y : cls g q.1 q.2 = b%4 <;> simp [x, y]
  --> ⊢ ∑ u ∈ range (yn g b), yE g b u p * ∑ v ∈ range (yn g b), yE g b v q * YE g b u v = …
  symm; rw [sum_congr rfl fun k h => by rw [e1 (mem_range.1 h), e1 (mem_range.1 h), sum_mul_sum], sum_comm]; sc u h
  --> u : ℕ;  h : u < yn g b
  --> ⊢ ∑ x ∈ range (yn g b), ∑ j ∈ range (yn g b), Ym g b u x * yE g b u p * (Ym g b j x * yE g b j q) = …
  rw [sum_comm]; rw [Finset.mul_sum]; sc v l; simp only [e2 h l, Finset.mul_sum]; sc k m; /-> v : ℕ;  l : v < yn g b;  k : ℕ;  m : k < yn g b  ⊢ Ym g b u k * yE g b u p * (Ym g b v k * yE g b v q) = yE g b u p * (yE g b v q * (Ym g b u k * Ym g b v k)) -/ ring
lemma RBe {b c u v} (hb : b < 8) (hc : c < 8) (hu : u < yn g b) (hv : v < yn g c) : RB g (yE g b u) (yE g c v) = if b = c then ReF (RR g) g b u v else 0 := by
  let δ (a c : ℕ) (p : Px g) : ℝ := if p.1.val = a ∧ p.2.val = c then 1 else 0
  have e (b u) : yE g b u = ∑ t ∈ range 2, yw g b u t • (δ (ya g b u t) (yb g b u t) + ysg b • δ (yb g b u t) (ya g b u t)) := by
    ext p; /-> p : Px g  ⊢ yE g b u p = (∑ t ∈ range 2, …) p -/ simp [yE, ye, δ, mul_add]
  have d {a b c d} (x : a < nM g) (y : b < nM g) (z : c < nM g) (w : d < nM g) : RB g (δ a b) (δ c d) = RR g a c b d := by
    have this {a b} (x : a < nM g) (y : b < nM g) : δ a b = Pi.single (⟨a,x⟩,⟨b,y⟩) 1 := by ext p; /-> p : Px g  ⊢ δ a b p = Pi.single (⟨a, x⟩, ⟨b, y⟩) 1 p -/ simp [δ, Pi.single_apply, Prod.ext_iff, Fin.ext_iff]
    rw [this x y, this z w]; /-> ⊢ ((RB g) (Pi.single (⟨a, x⟩, ⟨b, y⟩) 1)) (Pi.single (⟨c, z⟩, ⟨d, w⟩) 1) = RR g a c b d -/ exact Matrix.toBilin'_single _ _ _
  have S (a c b d) : RR g a c b d = RR g b d a c := KRs _ _ _
  rw [e, e, b2, ← mul_boole, ReF, Finset.sum_mul]; sc s hs; rw [mul_assoc, Finset.sum_mul]; congr 1; sc t ht
  --> s : ℕ;  hs : s < 2;  t : ℕ;  ht : t < 2
  --> ⊢ yw g c v t * ((RB g) (δ (ya g b u s) (yb g b u s) + ysg b • δ (yb g b u s) (ya g b u s))) (δ (ya g c v t) (yb g c v t) + ysg c • δ (yb g c v t) (ya g c v t)) = yw g b v t * (2 * (RR g (ya g b u s) (ya g b v t) (yb g b u s) (yb g b v t) + ysg b * RR g (ya g b u s) (yb g b v t) (yb g b u s) (ya g b v t))) * if b = c then 1 else 0
  obtain ⟨x,y,p⟩ := (H.fy g hg b hb u hu).2 s hs; obtain ⟨z,w,q⟩ := (H.fy g hg c hc v hv).2 t ht
  --> x : ya g b u s < nM g;  y : yb g b u s < nM g;  p : cx (oc g (ya g b u s)) (oc g (yb g b u s)) = b % 4
  --> z : ya g c v t < nM g;  w : yb g c v t < nM g;  q : cx (oc g (ya g c v t)) (oc g (yb g c v t)) = c % 4
  lin; rw [d x y z w, d y x z w, d x y w z, d y x w z, S (yb g b u s) _ (ya g b u s), S (yb g b u s) _ (ya g b u s)]
  --> ⊢ yw g c v t * (RR g (ya g b u s) (ya g c v t) (yb g b u s) (yb g c v t) + ysg b * RR g (ya g b u s) (yb g c v t) (yb g b u s) (ya g c v t) + ysg c * (RR g (ya g b u s) (yb g c v t) (yb g b u s) (ya g c v t) + ysg b * RR g (ya g b u s) (ya g c v t) (yb g b u s) (yb g c v t))) = …
  by_cases k : b%4 = c%4
  --> k : b % 4 = c % 4
  · split_ifs with l
    --> l : b = c  ⊢ (long)
    · subst l; unfold ysg; split_ifs <;> ring
    --> l : ¬b = c  ⊢ (long)
    · unfold ysg; /-> ⊢ yw g c v t * (… + (if b < 4 then 1 else -1) * … + (if c < 4 then 1 else -1) * (… + (if b < 4 then 1 else -1) * …)) = yw g b v t * (2 * (… + (if b < 4 then 1 else -1) * …)) * 0 -/ split_ifs <;> first | omega | ring
  --> k : ¬b % 4 = c % 4
  · have this (a b c d) (h : cx a c = cx b d) : cx a b = cx c d := by
      unfold cx at *
      --> p : (oc g (ya g b✝ u s) + oc g (yb g b✝ u s)) % 2 + 2 * ((oc g (ya g b✝ u s) / 2 + oc g (yb g b✝ u s) / 2) % 2) = b✝ % 4
      --> q : (oc g (ya g c✝ v t) + oc g (yb g c✝ v t)) % 2 + 2 * ((oc g (ya g c✝ v t) / 2 + oc g (yb g c✝ v t) / 2) % 2) = c✝ % 4
      --> h : (a + c) % 2 + 2 * ((a / 2 + c / 2) % 2) = (b + d) % 2 + 2 * ((b / 2 + d / 2) % 2)
      --> ⊢ (a + b) % 2 + 2 * ((a / 2 + b / 2) % 2) = (c + d) % 2 + 2 * ((c / 2 + d / 2) % 2)
      have : (a+c)%2 = (b+d)%2 := by omega
      have : (a/2+c/2)%2 = (b/2+d/2)%2 := by omega
      congr 1 <;> omega
    rw [RRz H (by omega) x z y w fun h => k (p ▸ q ▸ this _ _ _ _ h), RRz H (by omega) x w y z fun h => k (p ▸ q ▸ (this _ _ _ _ h).trans (cxs _ _)), if_neg (by omega)]; /-> ⊢ yw g c v t * (0 + ysg b * 0 + ysg c * (0 + ysg b * 0)) = … * 0 -/ simp
lemma frobL (R) {b} (hb : b < 8) : frobF R g b ≤ frobG R g b := by
  refine sum_le_sum fun l hl => sum_le_sum fun k hk => ?_
  --> l : ℕ;  hl : l ∈ range (yn g b);  k : ℕ;  hk : k ∈ range (yn g b)  ⊢ (long)
  rw [Finset.mem_range] at hl hk
  --> hl : l < yn g b;  hk : k < yn g b  ⊢ (long)
  have z := H.fyz g hg b hb
  --> z : ∀ k < yn g b, ∀ r < yl g b k, yz g b (ys g b k + r) = yz g b k  ⊢ (long)
  by_cases e : yz g b k = yz g b l
  --> e : yz g b k = yz g b l  ⊢ (long)
  · rw [if_pos e]; apply le_of_eq; congr 2; sc r h; /-> r : ℕ;  h : r < yl g b k  ⊢ yv (yo g b k + r) * ∑ q ∈ range (yl g b l), yv (yo g b l + q) * ReF R g b (ys g b k + r) (ys g b l + q) = yv (yo g b k + r) * if yz g b (ys g b k + r) = yz g b l then ∑ q ∈ range (yl g b l), yv (yo g b l + q) * ReF R g b (ys g b k + r) (ys g b l + q) else 0 -/ rw [if_pos ((z k hk r h).trans e)]
  --> e : ¬yz g b k = yz g b l  ⊢ (long)
  rw [if_neg e, if_neg (by rintro rfl; exact e rfl), Nat.cast_zero, sub_zero]
  --> ⊢ (∑ r ∈ range (yl g b k), yv (yo g b k + r) * ∑ q ∈ range (yl g b l), yv (yo g b l + q) * ReF R g b (ys g b k + r) (ys g b l + q)) ^ 2 ≤ (∑ r ∈ range (yl g b k), yv (yo g b k + r) ^ 2) * ((∑ r ∈ range (yl g b l), yv (yo g b l + r) ^ 2) * ∑ u ∈ range (yn g b), ∑ v ∈ range (yn g b), if yz g b u = yz g b v then 0 else ReF R g b u v ^ 2)
  have S {k} (h : k < yn g b) (F : ℕ → ℝ) (p : ∀ u, 0 ≤ F u) : ∑ r ∈ range (yl g b k), F (ys g b k+r) ≤ ∑ u ∈ range (yn g b), F u := by
    refine le_trans ?_ (sum_le_sum_of_subset_of_nonneg (range_mono (H.fy g hg b hb k h).1) fun u _ _ => p u)
    --> ⊢ ∑ r ∈ range (yl g b k), F (ys g b k + r) ≤ ∑ i ∈ range (ys g b k + yl g b k), F i
    rw [sum_range_add]; /-> ⊢ … ≤ ∑ x ∈ range (ys g b k), F x + ∑ x ∈ range (yl g b k), F (ys g b k + x) -/ exact le_add_of_nonneg_left (sum_nonneg fun u _ => p u)
  refine (sum_mul_sq_le_sq_mul_sq _ _ _).trans (mul_le_mul_of_nonneg_left ?_ (by positivity))
  --> ⊢ ∑ i ∈ range (yl g b k), (∑ q ∈ range (yl g b l), yv (yo g b l + q) * ReF R g b (ys g b k + i) (ys g b l + q)) ^ 2 ≤ … * …
  refine (sum_le_sum fun r _ => sum_mul_sq_le_sq_mul_sq _ _ _).trans ?_
  --> ⊢ ∑ i ∈ range (yl g b k), (∑ i ∈ range (yl g b l), yv (yo g b l + i) ^ 2) * ∑ i_1 ∈ range (yl g b l), ReF R g b (ys g b k + i) (ys g b l + i_1) ^ 2 ≤ …
  rw [← Finset.mul_sum]; refine mul_le_mul_of_nonneg_left ?_ (by positivity)
  --> ⊢ ∑ i ∈ range (yl g b k), … ≤ …
  refine le_trans (sum_le_sum fun r hr => ?_) (S hk _ fun _ => by positivity)
  --> r : ℕ;  hr : r ∈ range (yl g b k)
  --> ⊢ ∑ i ∈ range (yl g b l), ReF R g b (ys g b k + r) (ys g b l + i) ^ 2 ≤ ∑ v ∈ range (yn g b), if yz g b (ys g b k + r) = yz g b v then 0 else ReF R g b (ys g b k + r) v ^ 2
  refine le_trans (sum_le_sum fun q hq => ?_) (S hl _ fun _ => by positivity)
  --> q : ℕ;  hq : q ∈ range (yl g b l)
  --> ⊢ ReF R g b (ys g b k + r) (ys g b l + q) ^ 2 ≤ if yz g b (ys g b k + r) = yz g b (ys g b l + q) then 0 else ReF R g b (ys g b k + r) (ys g b l + q) ^ 2
  rw [z k hk r (mem_range.1 hr), z l hl q (mem_range.1 hq), if_neg e]
lemma Ybound (x : Px g → ℝ) : RB g (YM g *ᵥ x) (YM g *ᵥ x) ≤ (1+yeps g)*(x ⬝ᵥ YM g *ᵥ x) := by
  have e : YM g *ᵥ x = ∑ b ∈ range 8, ∑ k ∈ range (yn g b), (x ⬝ᵥ yL g b k) • yL g b k := by
    ext p; simp only [mulVec, dotProduct, YMe H hg, Finset.sum_apply, Pi.smul_apply, smul_eq_mul, Finset.sum_mul]
    --> p : Px g
    --> ⊢ ∑ x_1, ∑ x_2 ∈ range 8, ∑ i ∈ range (yn g x_2), yL g x_2 i p * yL g x_2 i x_1 * x x_1 = ∑ x_1 ∈ range 8, ∑ x_2 ∈ range (yn g x_1), ∑ i, x i * yL g x_1 x_2 i * yL g x_1 x_2 p
    rw [sum_comm]; sc b h; rw [sum_comm]; sc k l; sc q m; /-> b : ℕ;  h : b < 8;  k : ℕ;  l : k < yn g b;  q : Px g;  m : q ∈ univ  ⊢ yL g b k p * yL g b k q * x q = x q * yL g b k q * yL g b k p -/ ring
  have L {b k r} (hb : b < 8) (h : k < yn g b) (l : r < yl g b k) : ys g b k+r < yn g b := by have := (H.fy g hg b hb k h).1; /-> this : ys g b k + yl g b k ≤ yn g b -/ omega
  rw [e, dotProduct_sum, Finset.mul_sum, map_sum]; refine sum_le_sum fun b h => ?_
  --> b : ℕ;  h : b ∈ range 8
  --> ⊢ ((RB g) (∑ b ∈ range 8, ∑ k ∈ range (yn g b), (x ⬝ᵥ yL g b k) • yL g b k)) (∑ k ∈ range (yn g b), (x ⬝ᵥ yL g b k) • yL g b k) ≤ (1 + yeps g) * x ⬝ᵥ ∑ k ∈ range (yn g b), (x ⬝ᵥ yL g b k) • yL g b k
  have hb := mem_range.1 h
  --> hb : b < 8
  rw [map_sum (RB g), LinearMap.sum_apply, sum_eq_single_of_mem b h]; swap
  --> ⊢ ∀ b_1 ∈ range 8, b_1 ≠ b → ((RB g) (∑ k ∈ range (yn g b_1), (x ⬝ᵥ yL g b_1 k) • yL g b_1 k)) … = 0
  · intro c hc n; rw [qF]; refine sum_eq_zero fun k hk => sum_eq_zero fun l hl => mul_eq_zero_of_left (mul_eq_zero_of_right _ ?_) _
    --> c : ℕ;  hc : c ∈ range 8;  n : c ≠ b;  k : ℕ;  hk : k ∈ range (yn g c);  l : ℕ
    --> hl : l ∈ range (yn g b)  ⊢ ((RB g) (yL g c k)) (yL g b l) = 0
    rw [yL, yL, qF]; refine sum_eq_zero fun r hr => sum_eq_zero fun s hs => ?_
    --> r : ℕ;  hr : r ∈ range (yl g c k);  s : ℕ;  hs : s ∈ range (yl g b l)
    --> ⊢ yv (yo g c k + r) * ((RB g) (yE g c (ys g c k + r))) (yE g b (ys g b l + s)) * yv (yo g b l + s) = 0
    rw [Finset.mem_range] at hc hk hl hr hs; /-> hc : c < 8;  hk : k < yn g c;  hl : l < yn g b;  hr : r < yl g c k;  hs : s < yl g b l -/ simp [RBe H hg hc hb (L hc hk hr) (L hb hl hs), n]
  --> ⊢ ((RB g) …) (∑ k ∈ range (yn g b), (x ⬝ᵥ yL g b k) • yL g b k) ≤ …
  rw [qF]; simp only [dotProduct_sum, dotProduct_smul, smul_eq_mul, ← pow_two]
  --> ⊢ ∑ i ∈ range (yn g b), ∑ j ∈ range (yn g b), x ⬝ᵥ yL g b i * ((RB g) (yL g b i)) (yL g b j) * x ⬝ᵥ yL g b j ≤ (1 + yeps g) * ∑ x_1 ∈ range (yn g b), (x ⬝ᵥ yL g b x_1) ^ 2
  refine frobB _ (H.fY g hg).1 (le_trans ?_ (H.fY g hg).2) _
  --> ⊢ ∑ k ∈ range (yn g b), ∑ l ∈ range (yn g b), (((RB g) (yL g b k)) (yL g b l) - if k = l then 1 else 0) ^ 2 ≤ Big g
  obtain ⟨R,r,B⟩ := BigE H (g := g) (by omega)
  --> R : ℕ → ℕ → ℕ → ℕ → ℝ;  r : ∀ a < nM g, ∀ c < nM g, ∀ b < nM g, ∀ d < nM g, R a c b d = RR g a c b d
  --> B : Big g = if g < 2 then ∑ s ∈ range 2, ∑ c ∈ range 4, frobG R g (4 * s + c) else triF R g
  rw [B, if_pos hg]
  --> ⊢ … ≤ ∑ s ∈ range 2, ∑ c ∈ range 4, frobG R g (4 * s + c)
  have P (b) : 0 ≤ frobG R g b := by unfold frobG; positivity
  refine le_trans (le_of_eq ?_) (le_trans (frobL H hg R hb) <| (single_le_sum (fun b _ => P b) h).trans_eq (by simp [sum_range_succ, add_assoc]))
  --> ⊢ … = frobF R g b
  rw [frobF, sum_comm]; sc l hl; sc k hk; push_cast; congr 2; rw [yL, yL, b2]; sc u hu; congr 1; sc v hv
  --> l : ℕ;  hl : l < yn g b;  k : ℕ;  hk : k < yn g b;  u : ℕ;  hu : u < yl g b k;  v : ℕ
  --> hv : v < yl g b l
  --> ⊢ yv (yo g b l + v) * ((RB g) (yE g b (ys g b k + u))) (yE g b (ys g b l + v)) = yv (yo g b l + v) * ReF R g b (ys g b k + u) (ys g b l + v)
  rw [RBe H hg hb hb (L hb hk hu) (L hb hl hv), if_pos rfl]; congr 1; unfold ReF; sc s hs; congr 1; sc t ht
  --> s : ℕ;  hs : s < 2;  t : ℕ;  ht : t < 2  ⊢ (long)
  obtain ⟨x,y,_⟩ := (H.fy g hg b hb _ (L hb hk hu)).2 s hs; obtain ⟨z,w,_⟩ := (H.fy g hg b hb _ (L hb hl hv)).2 t ht
  --> e : YM g *ᵥ x✝ = ∑ b ∈ range 8, ∑ k ∈ range (yn g b), (x✝ ⬝ᵥ yL g b k) • yL g b k
  --> x : ya g b (ys g b k + u) s < nM g;  y : yb g b (ys g b k + u) s < nM g
  --> right✝¹ : cx (oc g (ya g b (ys g b k + u) s)) (oc g (yb g b (ys g b k + u) s)) = b % 4
  --> z : ya g b (ys g b l + v) t < nM g;  w : yb g b (ys g b l + v) t < nM g
  --> right✝ : cx (oc g (ya g b (ys g b l + v) t)) (oc g (yb g b (ys g b l + v) t)) = b % 4  ⊢ (long)
  rw [r _ x _ z _ y _ w, r _ x _ w _ y _ z]
lemma KKz {e} (he : e < 2) (a b c d : Ix g) (n : cls g a b ≠ cls g c d) : KK g e a b c d = 0 := by
  have y : YY g a b c d = 0 := sum_eq_zero fun k _ => if_neg (by omega)
  have o (a : Ix g) := ocL H (g := g) (by omega) a.2
  --> o : ∀ (a : Ix g), oc g ↑a < 4
  have z (e) : GZ g e c a b d = 0 := if_neg fun h => n <| by
    --> he : e✝ < 2;  h : gb g ↑c ↑a < 4 ∧ gb g ↑c ↑a = gb g ↑b ↑d  ⊢ cls g ↑a ↑b = cls g ↑c ↑d
    have := H.fgb g hg _ c.2 _ a.2; have := H.fgb g hg _ b.2 _ d.2
    --> this✝ : gb g ↑c ↑a = 4 ∨ gb g ↑c ↑a = cls g ↑c ↑a;  this : gb g ↑b ↑d = 4 ∨ gb g ↑b ↑d = cls g ↑b ↑d
    have k : cls g c a = cls g b d := by omega
    exact (by decide : ∀ a b c d : Fin 4, (c.1+a)%2+2*((c.1/2+a/2)%2) = (b.1+d)%2+2*((b.1/2+d/2)%2) → (a.1+b)%2+2*((a.1/2+b/2)%2) = (c.1+d)%2+2*((c.1/2+d/2)%2)) ⟨_,o a⟩ ⟨_,o b⟩ ⟨_,o c⟩ ⟨_,o d⟩ k
  simp [KK, y, z]; intro h
  --> h : ↑b = ↑d  ⊢ (CP g e ↑a ↑c - if ↑a = ↑c then qv g e ^ 2 else 0) = 0
  have k : oc g a ≠ oc g c := fun k => n (by simp [cls, h, k])
  rw [(H.fcp g hg e he _ a.2 _ c.2).resolve_left k, if_neg fun h => k (by rw [h])]; /-> ⊢ 0 - 0 = 0 -/ simp
lemma KSp {e s : ℕ} (he : e < 2) (hs : s < 2) (n : e+s ≠ 0) : PS fun p q : Px g => KS g e (1-2*s) p.1 p.2 q.1 q.2 := by
  let w (p : Px g) : ℝ := if s = 1 ∧ p.1.val = p.2.val then 0 else if p.2.val ≤ p.1.val then 1 else 1-2*s
  let f (p : Px g) := dp g s (max p.1.val p.2.val) (min p.1.val p.2.val)
  have cs (a b) : cls g a b = cls g b a := cxs _ _
  have W (p : Px g) (F : ℕ → ℕ → ℝ) (h : ∀ a b, F a b = (1-2*s)*F b a) : F p.1 p.2 = w p*F (max p.1.val p.2.val) (min p.1.val p.2.val) := by
    simp only [w]; split_ifs with x y
    --> x : s = 1 ∧ ↑p.1 = ↑p.2  ⊢ F ↑p.1 ↑p.2 = 0 * F (max ↑p.1 ↑p.2) (min ↑p.1 ↑p.2)
    · have := h p.2 p.2; rw [x.1] at this; rw [x.2]; push_cast at this; /-> this : F ↑p.2 ↑p.2 = (1 - 2 * 1) * F ↑p.2 ↑p.2  ⊢ F ↑p.2 ↑p.2 = 0 * F (max ↑p.2 ↑p.2) (min ↑p.2 ↑p.2) -/ linarith
    --> x : ¬(s = 1 ∧ ↑p.1 = ↑p.2);  y : ↑p.2 ≤ ↑p.1  ⊢ F ↑p.1 ↑p.2 = 1 * F (max ↑p.1 ↑p.2) (min ↑p.1 ↑p.2)
    · rw [max_eq_left y, min_eq_right y, one_mul]
    --> x : ¬(s = 1 ∧ ↑p.1 = ↑p.2);  y : ¬↑p.2 ≤ ↑p.1
    --> ⊢ F ↑p.1 ↑p.2 = (1 - 2 * ↑s) * F (max ↑p.1 ↑p.2) (min ↑p.1 ↑p.2)
    · rw [max_eq_right (by omega), min_eq_left (by omega), h]
  have D (p : Px g) (h : w p ≠ 0) : f p < dn g (4*s+cls g p.1 p.2) ∧ da g (4*s+cls g p.1 p.2) (f p) = max p.1.val p.2.val ∧ db g (4*s+cls g p.1 p.2) (f p) = min p.1.val p.2.val := by
    rw [← symE (cls g) cs]
    --> ⊢ f p < dn g (4 * s + cls g (max ↑p.1 ↑p.2) (min ↑p.1 ↑p.2)) ∧ da g (4 * s + cls g (max ↑p.1 ↑p.2) (min ↑p.1 ↑p.2)) (f p) = max ↑p.1 ↑p.2 ∧ db g (4 * s + cls g (max ↑p.1 ↑p.2) (min ↑p.1 ↑p.2)) (f p) = min ↑p.1 ↑p.2
    exact (H.fdp g hg s hs _ (by omega) _ (by omega)).resolve_left fun k => h (if_pos (by omega))
  intro x
  --> x : Px g → ℝ  ⊢ 0 ≤ ∑ p, ∑ q, x p * (fun p q => KS g e (1 - 2 * ↑s) ↑p.1 ↑p.2 ↑q.1 ↑q.2) p q * x q
  refine (sum_nonneg (s := range 4) fun c h => psdPull ((H.fD g hg e he s hs c (mem_range.1 h)).resolve_left n) f (fun p => if cls g p.1 p.2 = c then x p*w p else 0) fun p k => ?_).trans_eq ?_
  --> c : ℕ;  h : c ∈ range 4;  p : Px g;  k : (if cls g ↑p.1 ↑p.2 = c then x p * w p else 0) ≠ 0
  --> ⊢ f p < dn g (4 * s + c)
  · obtain ⟨rfl,k'⟩ := ite_ne_right_iff.1 k; /-> k' : x p * w p ≠ 0;  h : cls g ↑p.1 ↑p.2 ∈ range 4;  k : (if cls g ↑p.1 ↑p.2 = cls g ↑p.1 ↑p.2 then x p * w p else 0) ≠ 0  ⊢ f p < dn g (4 * s + cls g ↑p.1 ↑p.2) -/ exact (D p (right_ne_zero_of_mul k')).1
  --> ⊢ (∑ i ∈ range 4, ∑ p, ∑ q, (if cls g ↑p.1 ↑p.2 = i then x p * w p else 0) * KS g e (1 - 2 * ↑s) (da g (4 * s + i) (f p)) (db g (4 * s + i) (f p)) (da g (4 * s + i) (f q)) (db g (4 * s + i) (f q)) * if cls g ↑q.1 ↑q.2 = i then x q * w q else 0) = …
  rw [sum_comm]; sc p h; rw [sum_comm]; sc q k
  --> p : Px g;  h : p ∈ univ;  q : Px g;  k : q ∈ univ
  --> ⊢ (∑ x_1 ∈ range 4, (if cls g ↑p.1 ↑p.2 = x_1 then x p * w p else 0) * KS g e (1 - 2 * ↑s) (da g (4 * s + x_1) (f p)) (db g (4 * s + x_1) (f p)) (da g (4 * s + x_1) (f q)) (db g (4 * s + x_1) (f q)) * if cls g ↑q.1 ↑q.2 = x_1 then x q * w q else 0) = …
  simp only [ite_mul, zero_mul]; rw [sum_ite_eq, if_pos (mem_range.2 (show cls g _ _ < 4 from cx4 _ _))]
  --> ⊢ (x p * w p * KS g e (1 - 2 * ↑s) (da g (4 * s + cls g ↑p.1 ↑p.2) (f p)) (db g (4 * s + cls g ↑p.1 ↑p.2) (f p)) (da g (4 * s + cls g ↑p.1 ↑p.2) (f q)) (db g (4 * s + cls g ↑p.1 ↑p.2) (f q)) * if cls g ↑q.1 ↑q.2 = cls g ↑p.1 ↑p.2 then x q * w q else 0) = x p * … * x q
  split_ifs with c
  --> c : cls g ↑q.1 ↑q.2 = cls g ↑p.1 ↑p.2  ⊢ … * (x q * w q) = …
  · rw [W p (fun a b => KS g e (1-2*s) a b q.1 q.2) (fun a b => by unfold KS; interval_cases s <;> push_cast <;> ring), W q (KS g e (1-2*s) (max p.1.val p.2.val) _) (fun a b => by unfold KS; /-> a b : ℕ  ⊢ KK g e (max ↑p.1 ↑p.2) (min ↑p.1 ↑p.2) a b + KK g e (min ↑p.1 ↑p.2) (max ↑p.1 ↑p.2) b a + (1 - 2 * ↑s) * (KK g e (min ↑p.1 ↑p.2) (max ↑p.1 ↑p.2) a b + KK g e (max ↑p.1 ↑p.2) (min ↑p.1 ↑p.2) b a) = (1 - 2 * ↑s) * (KK g e (max ↑p.1 ↑p.2) (min ↑p.1 ↑p.2) b a + KK g e (min ↑p.1 ↑p.2) (max ↑p.1 ↑p.2) a b + (1 - 2 * ↑s) * (KK g e (min ↑p.1 ↑p.2) (max ↑p.1 ↑p.2) b a + KK g e (max ↑p.1 ↑p.2) (min ↑p.1 ↑p.2) a b)) -/ interval_cases s <;> push_cast <;> ring)]
    --> ⊢ … = x p * (w p * (w q * KS g e (1 - 2 * ↑s) (max ↑p.1 ↑p.2) (min ↑p.1 ↑p.2) (max ↑q.1 ↑q.2) (min ↑q.1 ↑q.2))) * x q
    by_cases u : w p = 0; /-> u : w p = 0 -/ simp [u]
    --> u : ¬w p = 0
    by_cases v : w q = 0; /-> v : w q = 0 -/ simp [v]
    --> v : ¬w q = 0
    rw [(D p u).2.1, (D p u).2.2, ← c, (D q v).2.1, (D q v).2.2]; /-> ⊢ x p * w p * … * (x q * w q) = x p * (w p * (w q * KS g e (1 - 2 * ↑s) (max ↑p.1 ↑p.2) (min ↑p.1 ↑p.2) (max ↑q.1 ↑q.2) (min ↑q.1 ↑q.2))) * x q -/ ring
  --> c : ¬cls g ↑q.1 ↑q.2 = cls g ↑p.1 ↑p.2
  --> ⊢ x p * w p * KS g e (1 - 2 * ↑s) (da g (4 * s + cls g ↑p.1 ↑p.2) (f p)) (db g (4 * s + cls g ↑p.1 ↑p.2) (f p)) (da g (4 * s + cls g ↑p.1 ↑p.2) (f q)) (db g (4 * s + cls g ↑p.1 ↑p.2) (f q)) * 0 = x p * KS g e (1 - 2 * ↑s) ↑p.1 ↑p.2 ↑q.1 ↑q.2 * x q
  · have := cs p.1 p.2; have := cs q.1 q.2
    --> this✝ : cls g ↑p.1 ↑p.2 = cls g ↑p.2 ↑p.1;  this : cls g ↑q.1 ↑q.2 = cls g ↑q.2 ↑q.1
    rw [mul_zero, KS, KKz H hg he, KKz H hg he, KKz H hg he, KKz H hg he]; /-> ⊢ 0 = x p * (0 + 0 + (1 - 2 * ↑s) * (0 + 0)) * x q -/ simp
    --> ⊢ cls g ↑p.1 ↑p.2 ≠ cls g ↑q.2 ↑q.1
    all_goals omega
lemma cert {γ : Matrix (Ix g) (Ix g) ℝ →ₗ[ℝ] ℝ} {Γ} (F : Feas γ Γ) : low g ≤ γ (of fun a b => hP g a b) + (1-yeps g)/2*(Γ 0 (YM g)+Γ 1 (YM g)) := by
  let A (e b k : ℕ) : Matrix (Ix g) (Ix g) ℝ := of fun a c => if gb g a c = b then Numerics.GL g e b (gi g a c) k else 0
  let Z (e : ℕ) : Matrix (Px g) (Px g) ℝ := of fun p q => GZ g e q.1 p.1 p.2 q.2
  let Z1 (e : ℕ) : Matrix (Ix g) (Ix g) ℝ := of fun a c => ∑ b ∈ range (nM g), GZ g e b a b c
  let C (e : ℕ) : Matrix (Ix g) (Ix g) ℝ := of fun a c => CP g e a c
  let G : Matrix (Ix g) (Ix g) ℝ := of fun a c => G1 g a c
  have z (e) (a c b d : Ix g) : ∑ n ∈ range 4, ∑ k ∈ range (gn g n), A e n k a c*A e n k b d = GZ g e a c b d := by
    simp only [A, of_apply, ite_mul, zero_mul, sum_ite_irrel, sum_const_zero, sum_ite_eq, Finset.mem_range, GZ, GG, min_le_max, if_true, ite_and]
    --> ⊢ (if gb g ↑a ↑c < 4 then ∑ x ∈ range (gn g (gb g ↑a ↑c)), «GL» g e (gb g ↑a ↑c) (gi g ↑a ↑c) x * if gb g ↑b ↑d = gb g ↑a ↑c then «GL» g e (gb g ↑a ↑c) (gi g ↑b ↑d) x else 0 else 0) = if gb g ↑a ↑c < 4 then if gb g ↑a ↑c = gb g ↑b ↑d then ∑ k ∈ range (gn g (gb g ↑a ↑c)), «GL» g e (gb g ↑a ↑c) (max (gi g ↑a ↑c) (gi g ↑b ↑d)) k * «GL» g e (gb g ↑a ↑c) (min (gi g ↑a ↑c) (gi g ↑b ↑d)) k else 0 else 0
    rw [symE (fun u v => ∑ k ∈ range (gn g (gb g a c)), Numerics.GL g e (gb g a c) u k*Numerics.GL g e (gb g a c) v k) fun _ _ => by simp only [mul_comm]]
    --> ⊢ … = if gb g ↑a ↑c < 4 then if gb g ↑a ↑c = gb g ↑b ↑d then ∑ k ∈ range (gn g (gb g ↑a ↑c)), «GL» g e (gb g ↑a ↑c) (gi g ↑a ↑c) k * «GL» g e (gb g ↑a ↑c) (gi g ↑b ↑d) k else 0 else 0
    by_cases h : gb g a c = gb g b d; simp [h]; /-> h : ¬gb g ↑a ↑c = gb g ↑b ↑d -/ simp [h, Ne.symm h]
  have z2 (e) : Z e = ∑ n ∈ range 4, ∑ k ∈ range (gn g n), (A e n k)ᵀ ⊗ₖ A e n k := by
    ext p q; simp only [Matrix.sum_apply]; /-> p q : Px g  ⊢ Z e p q = ∑ x ∈ range 4, ∑ c ∈ range (gn g x), kroneckerMap (fun x1 x2 => x1 * x2) (A e x c)ᵀ (A e x c) p q -/ exact (z _ _ _ _ _).symm
  have z1 (e) : Z1 e = ∑ n ∈ range 4, ∑ k ∈ range (gn g n), (A e n k)ᵀ * A e n k := by
    ext p q; simp only [Matrix.sum_apply, Z1, of_apply, Matrix.mul_apply]; rw [sum_range]; simp only [← z]; rw [sum_comm]; sc n h; /-> p q : Ix g;  n : ℕ;  h : n < 4  ⊢ ∑ x, ∑ k ∈ range (gn g n), A e n k x p * A e n k x q = ∑ c ∈ range (gn g n), ∑ j, (A e n c)ᵀ p j * A e n c j q -/ exact sum_comm
  have z0 : G = ∑ n ∈ range 4, ∑ k ∈ range (gn g n), gc g n k • A 0 n k := by
    ext a c; /-> a c : Ix g  ⊢ G a c = (∑ n ∈ range 4, ∑ k ∈ range (gn g n), gc g n k • A 0 n k) a c -/ simp [Matrix.sum_apply, G, G1, A]
  have g0 : 0 ≤ ∑ n ∈ range 4, ∑ k ∈ range (gn g n), gc g n k^2 + 2*γ G+γ (Z1 0)+Γ 0 (Z 0)+Γ 1 (Z 0) := by
    rw [z0, z1, z2]; lin; simp only [Finset.mul_sum, ← sum_add_distrib, ← mul_assoc]; /-> ⊢ 0 ≤ ∑ x ∈ range 4, ∑ x_1 ∈ range (gn g x), (gc g x x_1 ^ 2 + 2 * gc g x x_1 * γ (A 0 x x_1) + γ ((A 0 x x_1)ᵀ * A 0 x x_1) + (Γ 0) (kroneckerMap (fun x1 x2 => x1 * x2) (A 0 x x_1)ᵀ (A 0 x x_1)) + (Γ 1) (kroneckerMap (fun x1 x2 => x1 * x2) (A 0 x x_1)ᵀ (A 0 x x_1))) -/ exact sum_nonneg fun _ _ => sum_nonneg fun _ _ => F.g0 _ _
  have g1 : 0 ≤ γ (Z1 1)+Γ 0 (Z 1)-Γ 1 (Z 1) := by
    rw [z1, z2]; lin; simp only [← sum_add_distrib, ← sum_sub_distrib]; /-> ⊢ 0 ≤ ∑ x ∈ range 4, ∑ x_1 ∈ range (gn g x), (γ ((A 1 x x_1)ᵀ * A 1 x x_1) + (Γ 0) (kroneckerMap (fun x1 x2 => x1 * x2) (A 1 x x_1)ᵀ (A 1 x x_1)) - (Γ 1) (kroneckerMap (fun x1 x2 => x1 * x2) (A 1 x x_1)ᵀ (A 1 x x_1))) -/ exact sum_nonneg fun _ _ => sum_nonneg fun _ _ => F.g1 _
  have cp (e : ℕ) (h : e < 2) : 0 ≤ (3+e)*γ (C e)-Γ e (C e ⊗ₖ 1)+trp g e*(8-γ 1) := by
    let u k (a : Ix g) := cv g e k a; let v k (a : Ix g) := pv g e k a
    have a : C e = ∑ k ∈ range (nM g), (vecMulVec (u k) (u k)-vecMulVec (v k) (v k)) := by ext a c; /-> a c : Ix g  ⊢ C e a c = (∑ k ∈ range (nM g), (vecMulVec (u k) (u k) - vecMulVec (v k) (v k))) a c -/ simp [C, CP, Matrix.sum_apply, vecMulVec_apply, u, v]
    have b : C e ⊗ₖ (1 : Matrix (Ix g) (Ix g) ℝ) = ∑ k ∈ range (nM g), (vecMulVec (u k) (u k) ⊗ₖ 1-vecMulVec (v k) (v k) ⊗ₖ 1) := by ext a c; /-> a c : Ix g × Ix g  ⊢ kroneckerMap (fun x1 x2 => x1 * x2) (C e) 1 a c = (∑ k ∈ range (nM g), …) a c -/ simp [C, CP, Matrix.sum_apply, vecMulVec_apply, u, v, sub_mul, Finset.sum_mul]
    have c : trp g e = ∑ k ∈ range (nM g), v k ⬝ᵥ v k := by unfold trp; sc k h; /-> k : ℕ;  h : k < nM g  ⊢ ∑ a ∈ range (nM g), pv g e k a ^ 2 = v k ⬝ᵥ v k -/ simp [sum_range, v, dotProduct, pow_two]
    rw [b, a, c]; lin; rw [Finset.mul_sum, Finset.sum_mul, ← sum_sub_distrib, ← sum_add_distrib]
    --> ⊢ 0 ≤ ∑ x ∈ range (nM g), ((3 + ↑e) * (γ (vecMulVec (u x) (u x)) - γ (vecMulVec (v x) (v x))) - ((Γ e) (kroneckerMap (fun x1 x2 => x1 * x2) (vecMulVec (u x) (u x)) 1) - (Γ e) (kroneckerMap (fun x1 x2 => x1 * x2) (vecMulVec (v x) (v x)) 1)) + v x ⬝ᵥ v x * (8 - γ 1))
    exact sum_nonneg fun k _ => by linarith [F.c e h (u k), F.p e h (v k)]
  let k (e : ℕ) : Matrix (Px g) (Px g) ℝ := of fun p q => KK g e p.1 p.2 q.1 q.2
  have ke (e : ℕ) : k e = ((1-yeps g)/2) • YM g-Z 0-(1-2*(e:ℝ)) • Z 1+C e ⊗ₖ 1-qv g e^2 • 1 := by
    ext ⟨a,b⟩ ⟨c,d⟩; by_cases x : a = c <;> by_cases y : b = d <;> simp [k, KK, YM, Z, C, Fin.val_inj, x, y]; /-> a b c d : Ix g;  x : a = c;  y : b = d  ⊢ (1 - yeps g) / 2 * YY g ↑c ↑d ↑c ↑d - GZ g 0 ↑c ↑c ↑d ↑d - (1 - 2 * ↑e) * GZ g 1 ↑c ↑c ↑d ↑d + (CP g e ↑c ↑c - qv g e ^ 2) = (1 - yeps g) / 2 * YY g ↑c ↑d ↑c ↑d - GZ g 0 ↑c ↑c ↑d ↑d - (1 - 2 * ↑e) * GZ g 1 ↑c ↑c ↑d ↑d + CP g e ↑c ↑c - qv g e ^ 2 -/ ring
  have kp (e s : ℕ) (he : e < 2) (hs : s < 2) (n : e+s ≠ 0) : 0 ≤ Γ e (k e)+(1-2*s)*Γ e ((k e).submatrix id Prod.swap) := by
    let m := k e+(1-2*(s:ℝ)) • (k e).submatrix id Prod.swap
    have := F.d e (m+m.submatrix Prod.swap Prod.swap) fun x => (KSp H hg he hs n x).trans_eq (by sc p h; sc q l; congr 2; simp [m, k, KS]; /-> x : Ix g × Ix g → ℝ;  p : Px g;  h : p ∈ univ;  q : Px g;  l : q ∈ univ  ⊢ KK g e ↑p.1 ↑p.2 ↑q.1 ↑q.2 + KK g e ↑p.2 ↑p.1 ↑q.2 ↑q.1 + (1 - 2 * ↑s) * (KK g e ↑p.2 ↑p.1 ↑q.1 ↑q.2 + KK g e ↑p.1 ↑p.2 ↑q.2 ↑q.1) = KK g e ↑p.1 ↑p.2 ↑q.1 ↑q.2 + (1 - 2 * ↑s) * KK g e ↑p.1 ↑p.2 ↑q.2 ↑q.1 + (KK g e ↑p.2 ↑p.1 ↑q.2 ↑q.1 + (1 - 2 * ↑s) * KK g e ↑p.2 ↑p.1 ↑q.1 ↑q.2) -/ ring)
    --> this : 0 ≤ (Γ e) (m + m.submatrix Prod.swap Prod.swap)
    rw [map_add, F.s] at this; simp only [m, map_add, map_smul, smul_eq_mul] at this; /-> this : 0 ≤ (Γ e) (k e) + (1 - 2 * ↑s) * (Γ e) ((k e).submatrix id Prod.swap) + ((Γ e) (k e) + (1 - 2 * ↑s) * (Γ e) ((k e).submatrix id Prod.swap)) -/ linarith
  have k0 : 0 ≤ Γ 0 (k 0) := by have := kp 0 1 (by simp) (by simp) (by simp); rw [F.a] at this; push_cast at this; /-> this : 0 ≤ (Γ 0) (k 0) + (1 - 2 * 1) * -(Γ 0) (k 0) -/ linarith
  have k1 : 0 ≤ Γ 1 (k 1) := by have a := kp 1 1 (by simp) (by simp) (by simp); have b := kp 1 0 (by simp) (by simp) (by simp); push_cast at a b; /-> a : 0 ≤ (Γ 1) (k 1) + (1 - 2 * 1) * (Γ 1) ((k 1).submatrix id Prod.swap);  b : 0 ≤ (Γ 1) (k 1) + (1 - 2 * 0) * (Γ 1) ((k 1).submatrix id Prod.swap) -/ linarith
  obtain ⟨n,p,l⟩ := H.fK1 g hg
  --> n : 0 ≤ nu g;  p : psd (nM g) fun a c => K1 g a c
  --> l : low g ≤ -8 * nu g - ∑ b ∈ range 4, ∑ k ∈ range (gn g b), gc g b k ^ 2 - ∑ e ∈ range 2, (8 * trp g e + 8 * (3 + ↑e) * qv g e ^ 2)
  have o := F.o (of fun a c => K1 g a c) fun x => psdPull p Fin.val x fun a _ => a.2
  --> o : 0 ≤ γ (of fun a c => K1 g ↑a ↑c)
  have oe : (of fun a c : Ix g => K1 g a c) = (of fun a b : Ix g => hP g a b)-(2:ℝ) • G+nu g • 1-∑ e ∈ range 2, (Z1 e+(3+(e:ℝ)) • C e-(trp g e+2*(3+(e:ℝ))*qv g e^2) • 1) := by
    ext a c; /-> a c : Ix g  ⊢ of (fun a c => K1 g ↑a ↑c) a c = (… - …) a c -/ simp only [Matrix.sum_apply, Matrix.sub_apply, Matrix.add_apply, Matrix.smul_apply, of_apply, K1, G, Z1, C, Matrix.one_apply, smul_eq_mul, mul_boole, Fin.val_inj]
  have := mul_le_mul_of_nonneg_left F.n n
  --> this : nu g * γ 1 ≤ nu g * 8
  have q (e h) := mul_nonneg (sq_nonneg (qv g e)) (F.q e h)
  --> q : ∀ e < 2, 0 ≤ qv g e ^ 2 * ((3 + ↑e) * (8 - 2 * γ 1) + (Γ e) 1)
  have q0 := q 0 (by simp); have q1 := q 1 (by simp); have c0 := cp 0 (by simp); have c1 := cp 1 (by simp)
  --> q0 : 0 ≤ qv g 0 ^ 2 * ((3 + ↑0) * (8 - 2 * γ 1) + (Γ 0) 1)
  --> q1 : 0 ≤ qv g 1 ^ 2 * ((3 + ↑1) * (8 - 2 * γ 1) + (Γ 1) 1)
  --> c0 : 0 ≤ (3 + ↑0) * γ (C 0) - (Γ 0) (kroneckerMap (fun x1 x2 => x1 * x2) (C 0) 1) + trp g 0 * (8 - γ 1)
  --> c1 : 0 ≤ (3 + ↑1) * γ (C 1) - (Γ 1) (kroneckerMap (fun x1 x2 => x1 * x2) (C 1) 1) + trp g 1 * (8 - γ 1)
  rw [oe] at o; rw [ke] at k0 k1
  --> k0 : 0 ≤ (Γ 0) (((1 - yeps g) / 2) • YM g - Z 0 - (1 - 2 * ↑0) • Z 1 + kroneckerMap (fun x1 x2 => x1 * x2) (C 0) 1 - qv g 0 ^ 2 • 1)
  --> k1 : 0 ≤ (Γ 1) (((1 - yeps g) / 2) • YM g - Z 0 - (1 - 2 * ↑1) • Z 1 + kroneckerMap (fun x1 x2 => x1 * x2) (C 1) 1 - qv g 1 ^ 2 • 1)
  --> o : 0 ≤ γ ((of fun a b => hP g ↑a ↑b) - 2 • G + nu g • 1 - ∑ e ∈ range 2, (Z1 e + (3 + ↑e) • C e - (trp g e + 2 * (3 + ↑e) * qv g e ^ 2) • 1))
  rw [sum_range_succ _ 1, sum_range_one] at o l
  --> l : low g ≤ … - (8 * trp g 0 + 8 * (3 + ↑0) * qv g 0 ^ 2 + (8 * trp g 1 + 8 * (3 + ↑1) * qv g 1 ^ 2))
  --> o : 0 ≤ γ (… - (Z1 0 + (3 + ↑0) • C 0 - (trp g 0 + 2 * (3 + ↑0) * qv g 0 ^ 2) • 1 + (Z1 1 + (3 + ↑1) • C 1 - (trp g 1 + 2 * (3 + ↑1) * qv g 1 ^ 2) • 1)))
  simp only [map_add, map_sub, map_smul, smul_eq_mul, Nat.cast_zero, Nat.cast_one] at o l k0 k1 q0 q1 c0 c1
  --> o : 0 ≤ γ (of fun a b => hP g ↑a ↑b) - 2 * γ G + nu g * γ 1 - (γ (Z1 0) + (3 + 0) * γ (C 0) - (trp g 0 + 2 * (3 + 0) * qv g 0 ^ 2) * γ 1 + (γ (Z1 1) + (3 + 1) * γ (C 1) - (trp g 1 + 2 * (3 + 1) * qv g 1 ^ 2) * γ 1))
  --> l : low g ≤ … - (8 * trp g 0 + 8 * (3 + 0) * qv g 0 ^ 2 + (8 * trp g 1 + 8 * (3 + 1) * qv g 1 ^ 2))
  --> k0 : 0 ≤ (1 - yeps g) / 2 * (Γ 0) (YM g) - (Γ 0) (Z 0) - (1 - 2 * 0) * (Γ 0) (Z 1) + (Γ 0) (kroneckerMap (fun x1 x2 => x1 * x2) (C 0) 1) - qv g 0 ^ 2 * (Γ 0) 1
  --> k1 : 0 ≤ (1 - yeps g) / 2 * (Γ 1) (YM g) - (Γ 1) (Z 0) - (1 - 2 * 1) * (Γ 1) (Z 1) + (Γ 1) (kroneckerMap (fun x1 x2 => x1 * x2) (C 1) 1) - qv g 1 ^ 2 * (Γ 1) 1
  --> q0 : 0 ≤ qv g 0 ^ 2 * ((3 + 0) * (8 - 2 * γ 1) + (Γ 0) 1)
  --> q1 : 0 ≤ qv g 1 ^ 2 * ((3 + 1) * (8 - 2 * γ 1) + (Γ 1) 1)
  --> c0 : 0 ≤ (3 + 0) * γ (C 0) - (Γ 0) (kroneckerMap (fun x1 x2 => x1 * x2) (C 0) 1) + trp g 0 * (8 - γ 1)
  --> c1 : 0 ≤ (3 + 1) * γ (C 1) - (Γ 1) (kroneckerMap (fun x1 x2 => x1 * x2) (C 1) 1) + trp g 1 * (8 - γ 1)
  linarith
end
end
section
open MeasureTheory Numerics Finset Real
noncomputable section
set_option maxHeartbeats 1000000
set_option maxRecDepth 10000
open Function Filter Topology
def DX (i : Fin 8) (k : Fin 3) (ψ : X8 → ℝ) (x : X8) := fderiv ℝ ψ x (Pi.single i (ee k))
def TX (i : Fin 8) (ψ : X8 → ℝ) := ∫ x, ∑ k, DX i k ψ x^2
lemma BIc {α} [MeasureSpace α] [TopologicalSpace α] [OpensMeasurableSpace α] [IsFiniteMeasureOnCompacts (volume : Measure α)] {f : α → ℝ} (c : Continuous f) (h : HasCompactSupport f) : BI f :=
  ⟨c.measurable, c.integrable_of_hasCompactSupport h, c.bounded_above_of_compact_support h⟩
structure St (ψ : X8 → ℝ) : Prop where
  c : ContDiff ℝ (⊤:ℕ∞) ψ
  s : HasCompactSupport ψ
variable {ψ : X8 → ℝ}
lemma St.b (h : St ψ) : BI ψ := BIc h.c.continuous h.s
lemma St.df (h : St ψ) (x) : HasFDerivAt ψ (fderiv ℝ ψ x) x := (h.c.differentiable (by simp) x).hasFDerivAt
lemma St.dc (h : St ψ) (i k) : Continuous (DX i k ψ) := (h.c.continuous_fderiv (by simp)).clm_apply continuous_const
lemma St.d (h : St ψ) (i k) : BI (DX i k ψ) := BIc (h.dc i k) (h.s.fderiv_apply ℝ _)
lemma St.t (h : St ψ) (i) : HI (fun x => ∑ k, DX i k ψ x^2) (TX i ψ) := (BI.sum _ fun k => (h.d i k).sq).hi
lemma St.i (h : St ψ) {f : X8 → ℝ} (c : Continuous f) (z : ∀ x, ψ x = 0 → f x = 0) : BI f := BIc c (h.s.mono fun x k l => k (z x l))
lemma hardyD (h : St ψ) (i) (L : X8 →L[ℝ] Space) (hL : ∀ y, L (Pi.single i y) = y) (c : Space) {δ : ℝ} (p : 0 < δ) :
    Integrable (fun x => ψ x^2/(‖L x-c‖^2+δ)) ∧ ∫ x, ψ x^2/(‖L x-c‖^2+δ) ≤ 4*TX i ψ := by
  have cψ := h.c.continuous; have cd := h.dc i
  --> cψ : Continuous ψ;  cd : ∀ (k : Fin 3), Continuous (DX i k ψ)
  have P (x) : ‖L x-c‖^2+δ ≠ 0 := by positivity
  let w x := (‖L x-c‖^2+δ)⁻¹
  have cw : Continuous w := Continuous.inv₀ (by fun_prop) P
  have I := h.i (f := fun x => ψ x^2/(‖L x-c‖^2+δ)) ((cψ.pow 2).mul cw) (by simp +contextual)
  --> I : BI fun x => ψ x ^ 2 / (‖L x - c‖ ^ 2 + δ)
  let F k x := (w x-2*(L x-c) k^2*w x^2)*ψ x^2+2*(L x-c) k*w x*ψ x*DX i k ψ x
  have Z (k) : HI (F k) 0 := by
    have a := h.i (f := F k) (by simp only [F]; clear F; clear_value w; fun_prop) (by simp +contextual [F])
    --> a : BI (F k)
    have b := h.i (f := fun x => (L x-c) k*w x*ψ x^2) (by clear a F; clear_value w; fun_prop) (by simp +contextual)
    --> b : BI fun x => (L x - c).ofLp k * w x * ψ x ^ 2
    refine ⟨a.i, ?_⟩
    --> ⊢ ∫ (x : X8), F k x = 0
    have := integral_bilinear_hasLineDerivAt_right_eq_neg_left_of_integrable (μ := volume) (B := ContinuousLinearMap.mul ℝ ℝ) (f := fun _ : X8 => 1) (f' := fun _ => 0) (g := fun x => (L x-c) k*w x*ψ x^2) (g' := F k) (v := Pi.single i (ee k)) (by simp) (a.i.const_mul 1) (b.i.const_mul 1) (fun x _ => hasDerivAt_const _ _) fun x _ => by
      --> x : X8;  x✝ : x ∈ tsupport fun x => 1
      --> ⊢ HasLineDerivAt ℝ (fun x => (L x - c).ofLp k * w x * ψ x ^ 2) (F k x) x (Pi.single i (ee k))
      have u := (L.hasFDerivAt (x := x)).sub_const c
      --> u : HasFDerivAt (fun x => L x - c) L x
      have := ((((EuclideanSpace.proj k : Space →L[ℝ] ℝ).hasFDerivAt.comp x u).mul ((hasDerivAt_inv (P x)).comp_hasFDerivAt x (u.norm_sq.add_const δ))).mul ((h.df x).pow 2)).hasLineDerivAt (Pi.single i (ee k))
      refine HasDerivAt.congr_deriv this ?_
      --> ⊢ (((⇑(EuclideanSpace.proj k) ∘ fun x => L x - c) * (fun y => y⁻¹) ∘ fun x => ‖L x - c‖ ^ 2 + δ) x • (2 • ψ x ^ (2 - 1)) • fderiv ℝ ψ x + ψ x ^ 2 • ((⇑(EuclideanSpace.proj k) ∘ fun x => L x - c) x • -((‖L x - c‖ ^ 2 + δ) ^ 2)⁻¹ • 2 • (innerSL ℝ) (L x - c) ∘SL L + ((fun y => y⁻¹) ∘ fun x => ‖L x - c‖ ^ 2 + δ) x • EuclideanSpace.proj k ∘SL L)) (Pi.single i (ee k)) = F k x
      simp [F, w, DX, hL, ee, EuclideanSpace.inner_single_right]; ring
    --> this : ∫ (x : X8), ((ContinuousLinearMap.mul ℝ ℝ) 1) (F k x) = -∫ (x : X8), ((ContinuousLinearMap.mul ℝ ℝ) 0) ((L x - c).ofLp k * w x * ψ x ^ 2)
    simpa using this
  refine ⟨I.i, ?_⟩
  --> ⊢ ∫ (x : X8), ψ x ^ 2 / (‖L x - c‖ ^ 2 + δ) ≤ 4 * TX i ψ
  have := I.hi.le (((HI.sum univ fun k _ => Z k).cmul 2).add ((h.t i).cmul 4)) fun x => by
    --> x : X8  ⊢ ψ x ^ 2 / (‖L x - c‖ ^ 2 + δ) ≤ 2 * ∑ i, F i x + 4 * ∑ k, DX i k ψ x ^ 2
    have a : 0 ≤ w x*ψ x^2 := by positivity
    have b : ‖L x-c‖^2*w x ≤ 1 := mul_inv_le_one_of_le₀ (by linarith) (by positivity)
    have s (k) := sq_nonneg ((L x-c) k*w x*ψ x+2*DX i k ψ x)
    --> s : ∀ (k : Fin 3), 0 ≤ ((L x - c).ofLp k * w x * ψ x + 2 * DX i k ψ x) ^ 2
    rw [n3] at b; change ψ x^2*w x ≤ _; simp only [F, Fin.sum_univ_three]
    --> b : ((L x - c).ofLp 0 ^ 2 + (L x - c).ofLp 1 ^ 2 + (L x - c).ofLp 2 ^ 2) * w x ≤ 1
    --> ⊢ ψ x ^ 2 * w x ≤ 2 * ((w x - 2 * (L x - c).ofLp 0 ^ 2 * w x ^ 2) * ψ x ^ 2 + 2 * (L x - c).ofLp 0 * w x * ψ x * DX i 0 ψ x + ((w x - 2 * (L x - c).ofLp 1 ^ 2 * w x ^ 2) * ψ x ^ 2 + 2 * (L x - c).ofLp 1 * w x * ψ x * DX i 1 ψ x) + ((w x - 2 * (L x - c).ofLp 2 ^ 2 * w x ^ 2) * ψ x ^ 2 + 2 * (L x - c).ofLp 2 * w x * ψ x * DX i 2 ψ x)) + 4 * (DX i 0 ψ x ^ 2 + DX i 1 ψ x ^ 2 + DX i 2 ψ x ^ 2)
    linarith [s 0, s 1, s 2, mul_le_mul_of_nonneg_left b a]
  --> this : ∫ (x : X8), ψ x ^ 2 / (‖L x - c‖ ^ 2 + δ) ≤ 2 * ∑ i, 0 + 4 * TX i ψ
  simpa using this
lemma coul (H : Facts) (h : St ψ) (i) (L : X8 →L[ℝ] Space) (hL : ∀ y, L (Pi.single i y) = y) (c : Space) : (∀ᵐ x, 0 < ‖L x-c‖) ∧
    Integrable (fun x => 1/‖L x-c‖*ψ x^2) ∧ (∫ x, gs 4 (‖L x-c‖^2)*ψ x^2) ≤ (∫ x, 1/‖L x-c‖*ψ x^2) ∧ (∫ x, 1/‖L x-c‖*ψ x^2) ≤ (∫ x, gs 2 (‖L x-c‖^2)*ψ x^2)+4*eps*TX i ψ := by
  have cψ := h.c.continuous
  --> cψ : Continuous ψ
  have A : ∀ᵐ x, 0 < ‖L x-c‖ := by
    have := Measure.addHaar_submodule volume (LinearMap.ker L.toLinearMap) fun k => by
      --> k : (↑L).ker = ⊤  ⊢ False
      have : L (Pi.single i (ee 0)) = 0 := Submodule.eq_top_iff'.1 k _
      simp [hL, ee] at this
    --> this : volume ↑(↑L).ker = 0
    rw [← measure_preimage_add_right _ (-Pi.single i c)] at this
    --> this : volume ((fun h => h + -Pi.single i c) ⁻¹' ↑(↑L).ker) = 0
    rw [ae_iff, ← this]; congr 1; ext x; /-> x : X8  ⊢ x ∈ {a | ¬0 < ‖L a - c‖} ↔ x ∈ (fun h => h + -Pi.single i c) ⁻¹' ↑(↑L).ker -/ simp [hL, sub_eq_add_neg]
  have D (n : ℕ) := hardyD h i L hL c (δ := 1/(n+1)) (by positivity)
  --> D : ∀ (n : ℕ), Integrable (fun x => ψ x ^ 2 / (‖L x - c‖ ^ 2 + 1 / (↑n + 1))) volume ∧ ∫ (x : X8), ψ x ^ 2 / (‖L x - c‖ ^ 2 + 1 / (↑n + 1)) ≤ 4 * TX i ψ
  have m : Measurable fun x => ψ x^2/‖L x-c‖^2 := by fun_prop
  have B : ∫⁻ x, ENNReal.ofReal (ψ x^2/‖L x-c‖^2) ≤ ENNReal.ofReal (4*TX i ψ) := by
    refine le_of_tendsto' (lintegral_tendsto_of_tendsto_of_monotone (fun n => (D n).1.aemeasurable.ennreal_ofReal) (.of_forall fun x a b l => by dsimp only; gcongr) (A.mono fun x p => ENNReal.tendsto_ofReal (tendsto_const_nhds.div ?_ (by positivity)))) fun n => ?_
    --> x : X8;  p : 0 < ‖L x - c‖
    --> ⊢ Tendsto (fun n => ‖L x - c‖ ^ 2 + 1 / (↑n + 1)) atTop (𝓝 (‖L x - c‖ ^ 2))
    · simpa using (tendsto_one_div_add_atTop_nhds_zero_nat (𝕜 := ℝ)).const_add (‖L x-c‖^2)
    --> n : ℕ
    --> ⊢ ∫⁻ (x : X8), ENNReal.ofReal (ψ x ^ 2 / (‖L x - c‖ ^ 2 + 1 / (↑n + 1))) ≤ ENNReal.ofReal (4 * TX i ψ)
    rw [← ofReal_integral_eq_lintegral_ofReal (D n).1 (.of_forall fun x => by dsimp; positivity)]; /-> ⊢ ENNReal.ofReal (∫ (x : X8), ψ x ^ 2 / (‖L x - c‖ ^ 2 + 1 / (↑n + 1))) ≤ ENNReal.ofReal (4 * TX i ψ) -/ exact ENNReal.ofReal_le_ofReal (D n).2
  have N : 0 ≤ᵐ[volume] fun x => ψ x^2/‖L x-c‖^2 := .of_forall fun x => by dsimp; /-> x : X8  ⊢ 0 ≤ ψ x ^ 2 / ‖L x - c‖ ^ 2 -/ positivity
  have I : Integrable fun x => ψ x^2/‖L x-c‖^2 := ⟨m.aestronglyMeasurable, (hasFiniteIntegral_iff_ofReal N).2 (B.trans_lt ENNReal.ofReal_lt_top)⟩
  rw [← ofReal_integral_eq_lintegral_ofReal I N, ENNReal.ofReal_le_ofReal_iff (by unfold TX; positivity)] at B
  --> B : ∫ (x : X8), ψ x ^ 2 / ‖L x - c‖ ^ 2 ≤ 4 * TX i ψ
  have U := (gsB H (g := 2) (r := fun x => ‖L x-c‖) (by simp) h.b.sq (by fun_prop)).hi.add (HI.cmul ⟨I,rfl⟩ eps)
  --> U : HI (fun x => gs 2 (‖L x - c‖ ^ 2) * ψ x ^ 2 + eps * (ψ x ^ 2 / ‖L x - c‖ ^ 2)) ((∫ (x : X8), gs 2 (‖L x - c‖ ^ 2) * ψ x ^ 2) + eps * ∫ (x : X8), ψ x ^ 2 / ‖L x - c‖ ^ 2)
  have u : ∀ᵐ x, 1/‖L x-c‖*ψ x^2 ≤ gs 2 (‖L x-c‖^2)*ψ x^2+eps*(ψ x^2/‖L x-c‖^2) := A.mono fun x p => (mul_le_mul_of_nonneg_right (ptU H p) (sq_nonneg _)).trans_eq (by ring)
  have J : Integrable fun x => 1/‖L x-c‖*ψ x^2 := U.1.mono' (Measurable.aestronglyMeasurable (by fun_prop)) (u.mono fun x k => by rwa [norm_of_nonneg (by positivity)])
  refine ⟨A, J, (gsB H (g := 4) (r := fun x => ‖L x-c‖) (by simp) h.b.sq (by fun_prop)).hi.ale ⟨J,rfl⟩ (A.mono fun x p => mul_le_mul_of_nonneg_right (ptL H p) (sq_nonneg _)), ?_⟩
  --> ⊢ ∫ (x : X8), 1 / ‖L x - c‖ * ψ x ^ 2 ≤ (∫ (x : X8), gs 2 (‖L x - c‖ ^ 2) * ψ x ^ 2) + 4 * eps * TX i ψ
  have e : 0 < eps := H.fpar.1
  linarith [HI.ale ⟨J,rfl⟩ U u, mul_le_mul_of_nonneg_left B e.le]
def Cou (ψ : X8 → ℝ) (i) (r : X8 → ℝ) := (∀ᵐ x, 0 < r x) ∧ Integrable (fun x => 1/r x*ψ x^2) ∧ (∫ x, gs 4 (r x^2)*ψ x^2) ≤ (∫ x, 1/r x*ψ x^2) ∧ (∫ x, 1/r x*ψ x^2) ≤ (∫ x, gs 2 (r x^2)*ψ x^2)+4*eps*TX i ψ
lemma couN (H : Facts) (h : St ψ) (i n) : Cou ψ i fun x => ‖x i-nuc n‖ := coul H h i (.proj i) (by simp) _
lemma couP (H : Facts) (h : St ψ) {i j} (n : i ≠ j) : Cou ψ i fun x => ‖x i-x j‖ := by
  have := coul H h i ((.proj i : X8 →L[ℝ] Space)-(.proj j : X8 →L[ℝ] Space)) (by simp [n.symm]) 0
  simp only [sub_zero] at this; exact this
def Cn (ψ : X8 → ℝ) (i n) := ∫ x : X8, 1/‖x i-nuc n‖*ψ x^2
def Cp (ψ : X8 → ℝ) (i j) := ∫ x : X8, 1/‖x i-x j‖*ψ x^2
abbrev Mol := molecule 8 4 nuclei
lemma stS (h : Mol.IsState ψ) : St ψ := ⟨h.1, h.2.1⟩
lemma enE (H : Facts) (s : Mol.IsState ψ) : Mol.energy ψ = ∑ i, (1/2*TX i ψ - ∑ n ∈ range 3, nq n*Cn ψ i n) + ∑ i, ∑ j ∈ Iio i, Cp ψ i j + nuclearRepulsion nuclei := by
  have h := stS s
  --> h : St ψ
  refine ((((HI.sum univ fun i _ => ((h.t i).cmul (1/2)).sub (HI.sum (range 3) fun n _ => HI.cmul ⟨(couN H h i n).2.1,rfl⟩ (nq n))).add (HI.sum univ fun i _ => HI.sum (Iio i) fun j k => ⟨(couP H h (mem_Iio.1 k).ne').2.1,rfl⟩)).add (HI.cmul ⟨h.b.sq.i,s.2.2.2⟩ (nuclearRepulsion nuclei))).cg (fun x => ?_) (by rw [mul_one]; rfl)).2
  --> x : X8
  --> ⊢ ∑ i, (1 / 2 * ∑ k, DX i k ψ x ^ 2 - ∑ i_1 ∈ range 3, nq i_1 * (1 / (fun x => ‖x i - nuc i_1‖) x * ψ x ^ 2)) + ∑ i, ∑ i_1 < i, 1 / (fun x => ‖x i - x i_1‖) x * ψ x ^ 2 + nuclearRepulsion nuclei * ψ x ^ 2 = kinetic Mol.mass ψ x + Mol.potential x * ψ x ^ 2
  simp only [molecule, kinetic, coulomb, add_mul, ← add_assoc, sum_mul, ← sum_add_distrib]; congr 1; sc i k
  --> i : Fin 8;  k : i ∈ univ
  --> ⊢ 1 / 2 * ∑ k, DX i k ψ x ^ 2 - ∑ x_1 ∈ range 3, nq x_1 * (1 / ‖x i - nuc x_1‖ * ψ x ^ 2) + ∑ x_1 < i, 1 / ‖x i - x x_1‖ * ψ x ^ 2 = ∑ x_1, (fderiv ℝ ψ x) (Pi.single i (EuclideanSpace.single x_1 1)) ^ 2 / (2 * 1) + (∑ j < i, 1 / ‖x i - x j‖ - (List.map (fun n => n.1 / ‖x i - n.2‖) nuclei).sum) * ψ x ^ 2
  simp only [← sum_mul]; simp [nuclei, sum_range_succ, Fin.sum_univ_three, nuc, nq, nz, DX, ee]; ring
lemma ex28 (f : Fin 8 → Fin 8 → ℝ) : ∑ i, ∑ j ∈ Iio i, f i j = ∑ i, ∑ j, if j < i then f i j else 0 := by
  sc i h; rw [← sum_filter]; congr 1; ext; /-> i : Fin 8;  h : i ∈ univ;  a✝ : Fin 8  ⊢ a✝ ∈ Iio i ↔ a✝ ∈ {a | a < i} -/ simp
def Vb (x : X8) := ∑ i, ∑ j ∈ Iio i, gs 2 (‖x i-x j‖^2) - ∑ i, VV 4 (x i) - par 5
def QQ (ψ : X8 → ℝ) := ∫ x, ((1/2+32*eps)*∑ i, ∑ k, DX i k ψ x^2+Vb x*ψ x^2)
lemma enU (H : Facts) (s : Mol.IsState ψ) : Mol.energy ψ ≤ QQ ψ+par 5+nuclearRepulsion nuclei := by
  have h := stS s
  --> h : St ψ
  have q : QQ ψ = _ := (((((HI.sum univ fun i _ => h.t i).cmul (1/2+32*eps)).add (HI.sum univ fun i _ => HI.sum (Iio i) fun j _ => (gsB H (g := 2) (r := fun x : X8 => ‖x i-x j‖) (by simp) h.b.sq (by fun_prop)).hi)).sub (HI.sum univ fun i _ => HI.sum (range 3) fun n _ => (gsB H (g := 4) (r := fun x : X8 => ‖x i-nuc n‖) (by simp) h.b.sq (by fun_prop)).hi.cmul (nq n))).sub (HI.cmul ⟨h.b.sq.i,s.2.2.2⟩ (par 5)) |>.cg (fun x => by simp only [Vb, VV, ← mul_assoc, ← sum_mul]; ring) rfl).2
  --> q : QQ ψ = (((1 / 2 + 32 * eps) * ∑ i, TX i ψ + ∑ i, ∑ i_1 < i, ∫ (x : X8), gs 2 (‖x i - x i_1‖ ^ 2) * ψ x ^ 2) - ∑ i, ∑ i_1 ∈ range 3, nq i_1 * ∫ (x : X8), gs 4 (‖x i - nuc i_1‖ ^ 2) * ψ x ^ 2) - par 5 * 1
  have a := sum_le_sum (s := univ) fun i _ => sum_le_sum (s := range 3) fun n _ => mul_le_mul_of_nonneg_left (couN H h i n).2.2.1 (nqP n)
  --> a : ∑ i, ∑ i_1 ∈ range 3, nq i_1 * ∫ (x : X8), gs 4 ((fun x => ‖x i - nuc i_1‖) x ^ 2) * ψ x ^ 2 ≤ ∑ i, ∑ i_1 ∈ range 3, nq i_1 * ∫ (x : X8), 1 / (fun x => ‖x i - nuc i_1‖) x * ψ x ^ 2
  have b := sum_le_sum (s := univ) fun i _ => sum_le_sum (s := Iio i) fun j k => (couP H h (mem_Iio.1 k).ne').2.2.2
  --> b : ∑ i, ∑ i_1 < i, ∫ (x : X8), 1 / (fun x => ‖x i - x i_1‖) x * ψ x ^ 2 ≤ ∑ i, ∑ i_1 < i, ((∫ (x : X8), gs 2 ((fun x => ‖x i - x i_1‖) x ^ 2) * ψ x ^ 2) + 4 * eps * TX i ψ)
  have e : 0 < eps := H.fpar.1
  have c : ∑ i, ∑ j ∈ Iio i, 4*eps*TX i ψ ≤ 32*eps*∑ i, TX i ψ := by
    rw [mul_sum]; refine sum_le_sum fun i _ => (sum_le_univ_sum_of_nonneg fun _ => by unfold TX; positivity).trans_eq ?_; simp; /-> i : Fin 8;  x✝ : i ∈ univ  ⊢ 8 * (4 * eps * TX i ψ) = 32 * eps * TX i ψ -/ ring
  rw [q, enE H s, sum_sub_distrib, ← mul_sum]; simp only [sum_add_distrib] at a b; unfold Cn Cp; linarith
lemma cutoff (H : Facts) (c : ContDiff ℝ (⊤:ℕ∞) ψ) (b : BI ψ) (d : ∀ i k, BI (DX i k ψ)) (P : Pauli 4 ψ) (q : QQ ψ < 0) : ∃ φ, St φ ∧ Pauli 4 φ ∧ QQ φ < 0 := by
  let β : ContDiffBump (0:Space) := ⟨1,2,by simp,by simp⟩
  obtain ⟨χ,S,χ0,χs⟩ : ∃ χ, St χ ∧ χ 0 = 1 ∧ ∀ (e : Equiv.Perm (Fin 8)) x, χ (x ∘ e) = χ x := by
    refine ⟨fun x => ∏ i, β (x i), ⟨contDiff_prod fun i _ => β.contDiff.comp (contDiff_apply _ _ i), HasCompactSupport.intro (isCompact_univ_pi fun _ => β.hasCompactSupport) fun x h => ?_⟩, ?_, fun e x => e.prod_comp univ (fun i => β (x i)) (by simp)⟩
    --> x : X8;  h : x ∉ Set.univ.pi fun x => tsupport ↑β  ⊢ ∏ i, ↑β (x i) = 0
    · simp only [Set.mem_univ_pi, not_forall] at h; obtain ⟨i,h⟩ := h; /-> i : Fin 8;  h : x i ∉ tsupport ↑β -/ exact prod_eq_zero (mem_univ i) (image_eq_zero_of_notMem_tsupport h)
    --> ⊢ (fun x => ∏ i, ↑β (x i)) 0 = 1
    · exact prod_eq_one fun i _ => β.one_of_mem_closedBall (by simp [β])
  have D (s : ℝ) (i k x) : DX i k (fun x => χ (s • x)*ψ x) x = χ (s • x)*DX i k ψ x+s*DX i k χ (s • x)*ψ x := by
    have : HasFDerivAt (fun x => χ (s • x)*ψ x) _ x := ((S.df _).comp x ((hasFDerivAt_id x).const_smul s)).mul (c.differentiable (by simp) x).hasFDerivAt
    --> this : HasFDerivAt (fun x => χ (s • x) * ψ x) ((χ ∘ (s • id)) x • fderiv ℝ ψ x + ψ x • fderiv ℝ χ ((s • id) x) ∘SL (s • ContinuousLinearMap.id ℝ X8)) x
    rw [DX, this.fderiv]; simp [DX]; /-> ⊢ ψ x * (s * (fderiv ℝ χ (s • x)) (Pi.single i (ee k))) = s * (fderiv ℝ χ (s • x)) (Pi.single i (ee k)) * ψ x -/ ring
  have cχ := S.c.continuous; have cd := S.dc; have mψ := b.m; have md := fun i k => (d i k).m
  --> cχ : Continuous χ;  cd : ∀ (i : Fin 8) (k : Fin 3), Continuous (DX i k χ);  mψ : Measurable ψ
  --> md : ∀ (i : Fin 8) (k : Fin 3), Measurable (DX i k ψ)
  obtain ⟨A,hA⟩ := S.b.b; choose B hB using fun i k => (S.d i k).b
  --> A : ℝ;  hA : ∀ (x : X8), ‖χ x‖ ≤ A;  B : Fin 8 → Fin 3 → ℝ
  --> hB : ∀ (i : Fin 8) (k : Fin 3) (x : X8), ‖DX i k χ x‖ ≤ B i k
  have nb {f : X8 → ℝ} (h : BI f) : BI fun x => ‖f x‖ := ⟨h.m.norm, h.i.norm, by simpa using h.b⟩
  obtain ⟨C,hC⟩ : ∃ C, ∀ x, ‖Vb x‖ ≤ C := by
    obtain ⟨_,u⟩ := gsb H (g := 2) (by simp); obtain ⟨_,v⟩ := gsb H (g := 4) (by simp)
    --> u : ∀ (r : ℝ), ‖gs 2 (r ^ 2)‖ ≤ w✝¹;  v : ∀ (r : ℝ), ‖gs 4 (r ^ 2)‖ ≤ w✝
    exact ⟨_, fun x => norm_sub_le_of_le (norm_sub_le_of_le (norm_sum_le_of_le _ fun _ _ => norm_sum_le_of_le _ fun _ _ => u _) (norm_sum_le_of_le _ fun _ _ => norm_sum_le_of_le _ fun _ _ => norm_mul_le_of_le le_rfl (v _))) le_rfl⟩
  have sq {a b : ℝ} (h : ‖a‖ ≤ b) : ‖a^2‖ ≤ b^2 := by rw [norm_pow]; /-> ⊢ ‖a‖ ^ 2 ≤ b ^ 2 -/ gcongr
  have cv : Continuous Vb := by unfold Vb VV gs; /-> ⊢ Continuous fun x => ∑ i, ∑ j < i, ∑ k ∈ range (nk 2), kc 2 k * rexp (-kt 2 k * ‖x i - x j‖ ^ 2) - ∑ i, ∑ n ∈ range 3, nq n * ∑ k ∈ range (nk 4), kc 4 k * rexp (-kt 4 k * ‖x i - nuc n‖ ^ 2) - par 5 -/ fun_prop
  have : ContinuousAt (fun s : ℝ => QQ fun x => χ (s • x)*ψ x) 0 := by
    simp only [QQ, D]
    --> ⊢ ContinuousAt (fun s => ∫ (x : X8), (1 / 2 + 32 * eps) * ∑ x_1, ∑ x_2, (χ (s • x) * DX x_1 x_2 ψ x + s * DX x_1 x_2 χ (s • x) * ψ x) ^ 2 + Vb x * (χ (s • x) * ψ x) ^ 2) 0
    refine continuousAt_of_dominated (bound := fun x => ‖1/2+32*eps‖*∑ i, ∑ k, (A*‖DX i k ψ x‖+1*B i k*‖ψ x‖)^2+C*(A*‖ψ x‖)^2) (.of_forall fun s => Measurable.aestronglyMeasurable (by fun_prop)) ?_ (((BI.sum _ fun i => BI.sum _ fun k => (((nb (d i k)).cmul _).add ((nb b).cmul _)).sq).cmul _).add (((nb b).cmul _).sq.cmul _)).i (.of_forall fun x => Continuous.continuousAt (by fun_prop))
    --> ⊢ ∀ᶠ (x : ℝ) in 𝓝 0, ∀ᵐ (a : X8), ‖(1 / 2 + 32 * eps) * ∑ x_1, ∑ x_2, (χ (x • a) * DX x_1 x_2 ψ a + x * DX x_1 x_2 χ (x • a) * ψ a) ^ 2 + Vb a * (χ (x • a) * ψ a) ^ 2‖ ≤ ‖1 / 2 + 32 * eps‖ * ∑ i, ∑ k, (A * ‖DX i k ψ a‖ + 1 * B i k * ‖ψ a‖) ^ 2 + C * (A * ‖ψ a‖) ^ 2
    filter_upwards [Metric.closedBall_mem_nhds (0:ℝ) one_pos] with s hs
    --> s : ℝ;  hs : s ∈ Metric.closedBall 0 1
    --> ⊢ ∀ᵐ (a : X8), ‖(1 / 2 + 32 * eps) * ∑ x, ∑ x_1, (χ (s • a) * DX x x_1 ψ a + s * DX x x_1 χ (s • a) * ψ a) ^ 2 + Vb a * (χ (s • a) * ψ a) ^ 2‖ ≤ …
    rw [mem_closedBall_zero_iff] at hs
    --> hs : ‖s‖ ≤ 1
    exact .of_forall fun x => norm_add_le_of_le (norm_mul_le_of_le le_rfl (norm_sum_le_of_le _ fun i _ => norm_sum_le_of_le _ fun k _ => sq (norm_add_le_of_le (norm_mul_le_of_le (hA _) le_rfl) (norm_mul_le_of_le (norm_mul_le_of_le hs (hB _ _ _)) le_rfl)))) (norm_mul_le_of_le (hC _) (sq (norm_mul_le_of_le (hA _) le_rfl)))
  obtain ⟨s,p,l⟩ := (this.eventually (gt_mem_nhds (a := 0) (by simpa [χ0] using q))).exists_gt
  --> s : ℝ;  p : 0 < s;  l : (QQ fun x => χ (s • x) * ψ x) < 0
  refine ⟨_, ⟨(S.c.comp (contDiff_const_smul s)).mul c, (S.s.comp_smul p.ne').mul_right⟩, fun i j n e x => ?_, l⟩
  --> i j : Fin 8;  n : i ≠ j;  e : ↑i < 4 ↔ ↑j < 4;  x : Fin 8 → Space
  --> ⊢ (fun x => (χ ∘ fun p => s • p) x * ψ x) (x ∘ ⇑(Equiv.swap i j)) = -(fun x => (χ ∘ fun p => s • p) x * ψ x) x
  change χ ((s • x) ∘ Equiv.swap i j)*_ = _; rw [χs, P i j n e]; /-> ⊢ χ (s • x) * -ψ x = -(fun x => (χ ∘ fun p => s • p) x * ψ x) x -/ simp
lemma normz (H : Facts) (h : St ψ) (P : Pauli 4 ψ) (q : QQ ψ < 0) : ∃ φ, Mol.IsState φ ∧ Mol.energy φ ≤ par 5+nuclearRepulsion nuclei := by
  obtain ⟨x,n⟩ : ∃ x, ψ x ≠ 0 := by
    by_contra! k; rw [funext k] at q; /-> q : (QQ fun x => 0) < 0;  k : ∀ (x : X8), ψ x = 0  ⊢ False -/ simp [QQ, DX] at q
  have p : 0 < ∫ x, ψ x^2 := integral_pos_of_integrable_nonneg_nonzero (x := x) (h.c.continuous.pow 2) h.b.sq.i (fun _ => sq_nonneg _) (pow_ne_zero 2 n)
  obtain ⟨c,e⟩ : ∃ c : ℝ, c^2*∫ x, ψ x^2 = 1 := ⟨√(∫ x, ψ x^2)⁻¹, by rw [sq_sqrt (by positivity), inv_mul_cancel₀ p.ne']⟩
  have s : Mol.IsState fun x => c*ψ x := ⟨contDiff_const.mul h.c, h.s.mul_left, fun i j n e x => by simp [P i j n e], by simpa only [mul_pow, integral_const_mul]⟩
  have D (i k x) : DX i k (fun x => c*ψ x) x = c*DX i k ψ x := by rw [DX, ((h.df x).const_mul c).fderiv]; /-> ⊢ (c • fderiv ℝ ψ x) (Pi.single i (ee k)) = c * DX i k ψ x -/ rfl
  have : QQ (fun x => c*ψ x) = c^2*QQ ψ := by
    simp only [QQ, D, mul_pow, ← mul_sum, ← integral_const_mul]; congr 1; ext x; /-> n : ψ x✝ ≠ 0  ⊢ (1 / 2 + 32 * eps) * (c ^ 2 * ∑ i, ∑ i_1, DX i i_1 ψ x ^ 2) + Vb x * (c ^ 2 * ψ x ^ 2) = c ^ 2 * ((1 / 2 + 32 * eps) * ∑ i, ∑ k, DX i k ψ x ^ 2 + Vb x * ψ x ^ 2) -/ ring
  exact ⟨_, s, by linarith [enU H s, mul_le_mul_of_nonneg_left q.le (sq_nonneg c)]⟩
end
end
section
open MeasureTheory Numerics Finset Real
noncomputable section
set_option maxHeartbeats 1000000
set_option maxRecDepth 10000
open Function Matrix
variable {ψ : X8 → ℝ} {g : ℕ} (H : Facts)
def OO (h : g < 3) : Orbs (Ix g) where
  f a := orb g a
  b a := (orbH H h a.2).b
  o a b := by rw [← Ki (orbH H h a.2).b (orbH H h b.2).b, orbO H h a.2 b.2]; /-> ⊢ (if ↑a = ↑b then 1 else 0) = if a = b then 1 else 0 -/ simp [Fin.val_inj]
  z := ⟨0, (H.foc g h).1⟩
lemma low1 (hg : g < 2) (g3 : g < 3) (s : Mol.IsState ψ) (i) : mu+(OO H g3).g1 ⟨ψ,(stS s).b⟩ i (of fun a b => hP g a b) ≤ 1/2*TX i ψ-∑ n ∈ range 3, nq n*Cn ψ i n := by
  have h := stS s
  --> h : St ψ
  let O := OO H g3; let v : WW8 := ⟨ψ,h.b⟩
  have a : HI (fun x : X8 => VV 2 (x i)*ψ x*ψ x) _ := (HI.sum (range 3) fun n _ => (gsB H (g := 2) (r := fun x : X8 => ‖x i-nuc n‖) (by simp) h.b.sq (by fun_prop)).hi.cmul (nq n)).cg (fun x => by simp only [VV, Finset.sum_mul, pow_two (ψ x), mul_assoc]) rfl
  --> a : HI (fun x => VV 2 (x i) * ψ x * ψ x) (∑ i_1 ∈ range 3, nq i_1 * ∫ (x : X8), gs 2 (‖x i - nuc i_1‖ ^ 2) * ψ x ^ 2)
  have b : HI (fun x => ∑ a : Ix g, ∑ b : Ix g, hP g a b*(ψ x*EE i (orb g a) (orb g b) ψ x)) (O.g1 v i (of fun a b => hP g a b)) := HI.sum univ fun (a : Ix g) _ => HI.sum univ fun (b : Ix g) _ => (ipH v (O.E i a b v)).cmul (hP g a b)
  have := ((((HI.cmul ⟨h.b.sq.i,s.2.2.2⟩ mu).add b).add a).slice O.w i).le (((h.t i).cmul aa).slice O.w i) fun x => by
    --> x : X8
    --> ⊢ (∫ (y : Space), mu * ψ (update x i y) ^ 2 + ∑ a, ∑ b, hP g ↑a ↑b * (ψ (update x i y) * EE i (orb g ↑a) (orb g ↑b) ψ (update x i y)) + VV 2 (update x i y i) * ψ (update x i y) * ψ (update x i y)) * (O.f O.z (x i) * O.f O.z (x i)) ≤ (∫ (y : Space), aa * ∑ k, DX i k ψ (update x i y) ^ 2) * (O.f O.z (x i) * O.f O.z (x i))
    refine mul_le_mul_of_nonneg_right ?_ (mul_self_nonneg _)
    --> ⊢ ∫ (y : Space), … ≤ ∫ (y : Space), …
    let f y := ψ (update x i y)
    have c : ContDiff ℝ (⊤:ℕ∞) f := h.c.comp (contDiff_update _ x i)
    have k : HasCompactSupport f := h.s.comp_isClosedEmbedding (isClosedEmbedding_update x i)
    have F : H1 f := ⟨c, BIc c.continuous k, fun _ => BIc ((c.continuous_fderiv (by simp)).clm_apply continuous_const) (k.fderiv_apply ℝ _)⟩
    have D (k y) : dd k f y = DX i k ψ (update x i y) := by
      have : HasFDerivAt f _ y := (h.df _).comp y (hasFDerivAt_update x (i := i) y)
      --> this : HasFDerivAt f (fderiv ℝ ψ (update x i y) ∘SL ContinuousLinearMap.pi (Pi.single i (ContinuousLinearMap.id ℝ Space))) y
      rw [dd, this.fderiv, DX, ContinuousLinearMap.comp_apply]; congr 1; funext j; /-> j : Fin 8  ⊢ (ContinuousLinearMap.pi (Pi.single i (ContinuousLinearMap.id ℝ Space))) (ee k) j = Pi.single i (ee k) j -/ by_cases e : j = i <;> simp [e]
    refine le_trans (le_of_eq ?_) ((oneB H hg F).trans_eq (by simp only [TKi F, D, integral_const_mul]))
    --> ⊢ … = mu * ((K (-1)) f) f + ((fr (nM g) (hP g) (orb g)) f) f + ((K (-1)) (VV 2 * f)) f
    have V := VB H (g := 2) (by simp) F.b
    --> V : BI (VV 2 * f)
    refine (((((F.b.mul F.b).hi.cmul mu).add (HI.sum univ fun (a : Ix g) _ => HI.sum univ fun (b : Ix g) _ => ((orbH H g3 a.2).b.mul F.b).hi.cmul (hP g a b*cf i (orb g b) ψ x))).add (V.mul F.b).hi).cg (fun y => ?_) ?_).2
    --> y : Space
    --> ⊢ mu * (f y * f y) + ∑ i_1, ∑ i_2, hP g ↑i_1 ↑i_2 * cf i (orb g ↑i_2) ψ x * (orb g (↑i_1) y * f y) + (VV 2 * f) y * f y = …
    · simp only [EE, cfU, update_self, pow_two, f, Pi.mul_apply]; congr 2; sc a h; sc b h; /-> a : Ix g;  h✝ : a ∈ univ;  b : Ix g;  h : b ∈ univ  ⊢ hP g ↑a ↑b * cf i (orb g ↑b) ψ x * (orb g (↑a) y * ψ (update x i y)) = hP g ↑a ↑b * (ψ (update x i y) * (orb g (↑a) y * cf i (orb g ↑b) ψ x)) -/ ring
    --> ⊢ ((mu * ∫ (x : Space), f x * f x) + ∑ i_1, ∑ i_2, hP g ↑i_1 ↑i_2 * cf i (orb g ↑i_2) ψ x * ∫ (x : Space), orb g (↑i_1) x * f x) + ∫ (x : Space), (VV 2 * f) x * f x = …
    · rw [Ki F.b F.b, Ki V F.b, frE]; simp only [sum_range]; congr 2; sc a h; sc b h
      --> a : Ix g;  h✝ : a ∈ univ;  b : Ix g;  h : b ∈ univ
      --> ⊢ hP g ↑a ↑b * cf i (orb g ↑b) ψ x * ∫ (x : Space), orb g (↑a) x * f x = ((K (-1)) (orb g ↑a)) f * hP g ↑a ↑b * ((K (-1)) (orb g ↑b)) f
      rw [Ki (orbH H g3 a.2).b F.b, Ki (orbH H g3 b.2).b F.b, cf]; /-> ⊢ (hP g ↑a ↑b * ∫ (y : Space), orb g (↑b) y * ψ (update x i y)) * ∫ (x : Space), orb g (↑a) x * f x = (∫ (x : Space), orb g (↑a) x * f x) * hP g ↑a ↑b * ∫ (x : Space), orb g (↑b) x * f x -/ ring
  --> this : (mu * 1 + (O.g1 v i) (of fun a b => hP g ↑a ↑b) + ∑ i_1 ∈ range 3, nq i_1 * ∫ (x : X8), gs 2 (‖x i - nuc i_1‖ ^ 2) * ψ x ^ 2) * 1 ≤ aa * TX i ψ * 1
  have c (n) := (couN H h i n).2.2.2
  --> c : ∀ (n : ℕ), ∫ (x : X8), 1 / (fun x => ‖x i - nuc n‖) x * ψ x ^ 2 ≤ (∫ (x : X8), gs 2 ((fun x => ‖x i - nuc n‖) x ^ 2) * ψ x ^ 2) + 4 * eps * TX i ψ
  simp only [sum_range_succ, sum_range_zero, aa, Cn, show nq 0 = 6 from rfl, show nq 1 = 6 from rfl, show nq 2 = 1 from rfl, O, v] at this c ⊢
  --> c : ∀ (n : ℕ), ∫ (x : X8), 1 / ‖x i - nuc n‖ * ψ x ^ 2 ≤ (∫ (x : X8), gs 2 (‖x i - nuc n‖ ^ 2) * ψ x ^ 2) + 4 * eps * TX i ψ
  --> this : (mu * 1 + ((OO H g3).g1 ⟨ψ, ⋯⟩ i) (of fun a b => hP g ↑a ↑b) + (((0 + 6 * ∫ (x : X8), gs 2 (‖x i - nuc 0‖ ^ 2) * ψ x ^ 2) + 6 * ∫ (x : X8), gs 2 (‖x i - nuc 1‖ ^ 2) * ψ x ^ 2) + 1 * ∫ (x : X8), gs 2 (‖x i - nuc 2‖ ^ 2) * ψ x ^ 2)) * 1 ≤ (1 / 2 - 52 * eps) * TX i ψ * 1
  --> ⊢ … ≤ 1 / 2 * TX i ψ - (((0 + 6 * ∫ (x : X8), 1 / ‖x i - nuc 0‖ * ψ x ^ 2) + 6 * ∫ (x : X8), 1 / ‖x i - nuc 1‖ * ψ x ^ 2) + 1 * ∫ (x : X8), 1 / ‖x i - nuc 2‖ * ψ x ^ 2)
  linarith [c 0, c 1, c 2]
def Sp (ψ : X8 → ℝ) (i j : Fin 8) := ∫ x : X8, ψ x^2*sinc (4.2*‖x i-x j‖)
lemma SpH (h : St ψ) (i j) : HI (fun x : X8 => ψ x^2*sinc (4.2*‖x i-x j‖)) (Sp ψ i j) :=
  (h.b.sq.mulb (Continuous.measurable (by fun_prop)) ⟨1, fun x => abs_sinc_le_one _⟩).hi
lemma low2 (hg : g < 2) (g3 : g < 3) (s : Mol.IsState ψ) {i j} (n : i ≠ j) : (1-yeps g)*(OO H g3).g2 ⟨ψ,(stS s).b⟩ i j (YM g) ≤ Cp ψ i j+2*lam g*Sp ψ i j+czero g := by
  have h := stS s
  --> h : St ψ
  set O := OO H g3; set v : WW8 := ⟨ψ,(stS s).b⟩
  --> ⊢ (1 - yeps g) * (O.g2 v i j) (YM g) ≤ Cp ψ i j + 2 * lam g * Sp ψ i j + czero g
  let e (p q : Px g) := O.E i p.1 q.1 (O.E j p.2 q.2 v)
  let u (q : Px g) := cf i (O.f q.1) (cf j (O.f q.2) ψ)
  have ev (p q x) : (e p q).1 x = O.f p.1 (x i)*O.f p.2 (x j)*u q x := EE2 n x
  have uj (q x y) : u q (update x j y) = u q x := by simp only [u, cfC n (O.b _) (O.b _) h.b, cfU]
  have R (p q p' q') : HI (fun x : X8 => gs g (‖x i-x j‖^2)*((e p q).1 x*(e p' q').1 x)) (RM g p p'*ip v (e q q')) := by
    refine (sliceR H (g := g) (by omega) n ((O.b p.1).mul (O.b p'.1)) ((O.b p.2).mul (O.b p'.2)) (U := fun x => u q x*u q' x) (by simp [u]) (by simp [uj]) O.w ((ipH (e p q) (e p' q')).cg (fun x => by rw [ev, ev]; ring) rfl).1).cg (fun x => by rw [ev, ev]; ring) ?_
    --> ⊢ (((KR g) fun x => O.f p.1 x * O.f p'.1 x) fun x => O.f p.2 x * O.f p'.2 x) * ∫ (x : X8), u q x * u q' x * (O.f O.z (x j) * O.f O.z (x j) * (O.f O.z (x i) * O.f O.z (x i))) = RM g p p' * (ip v) (e q q')
    congr 1; /-> ⊢ … = (ip v) (e q q') -/ exact ((ipH (e (O.z,O.z) q) (e (O.z,O.z) q')).cg (fun x => by rw [ev, ev]; ring) (O.gram v n _ _ _ _)).2
  let A : Matrix (Px g) (Px g) ℝ := of fun q q' => RB g (fun p => YM g p q) fun p => YM g p q'
  let y x := ∑ q, ∑ p, YM g p q*(e p q).1 x
  have a : HI (fun x => ψ x*y x) (O.g2 v i j (YM g)) := (HI.sum univ fun p _ => HI.sum univ fun q _ => (ipH v (e p q)).cmul (YM g p q)).cg (fun x => by rw [sum_comm]; simp only [y, Finset.mul_sum]; sc p k; sc q k; exact mul_left_comm _ _ _) rfl
  have b : HI (fun x : X8 => gs g (‖x i-x j‖^2)*y x^2) (O.g2 v i j A) := by
    refine (HI.sum univ fun q _ => HI.sum univ fun q' _ => HI.sum univ fun p _ => HI.sum univ fun p' _ => (R p q p' q').cmul (YM g p q*YM g p' q')).cg (fun x => ?_) ?_
    --> x : X8
    --> ⊢ ∑ i_1, ∑ i_2, ∑ i_3, ∑ i_4, YM g i_3 i_1 * YM g i_4 i_2 * (gs g (‖x i - x j‖ ^ 2) * (↑(e i_3 i_1) x * ↑(e i_4 i_2) x)) = gs g (‖x i - x j‖ ^ 2) * y x ^ 2
    · rw [pow_two (y x)]; simp only [y, sum_mul_sum]; simp only [Finset.mul_sum]; sc q k; sc q' k; sc p k; sc p' k; /-> q : Px g;  k✝² : q ∈ univ;  q' : Px g;  k✝¹ : q' ∈ univ;  p : Px g;  k✝ : p ∈ univ;  p' : Px g;  k : p' ∈ univ  ⊢ YM g p q * YM g p' q' * (gs g (‖x i - x j‖ ^ 2) * (↑(e p q) x * ↑(e p' q') x)) = gs g (‖x i - x j‖ ^ 2) * (YM g p q * ↑(e p q) x * (YM g p' q' * ↑(e p' q') x)) -/ ring
    --> ⊢ ∑ i, ∑ i_1, ∑ i_2, ∑ i_3, YM g i_2 i * YM g i_3 i_1 * (RM g i_2 i_3 * (ip v) (e i i_1)) = (O.g2 v i j) A
    · simp only [Orbs.g2, Orbs.pairE, A, of_apply, RB, Matrix.toBilin'_apply, Finset.sum_mul]; sc q k; sc q' k; sc p k; sc p' k; simp only [e]; /-> q : Px g;  k✝² : q ∈ univ;  q' : Px g;  k✝¹ : q' ∈ univ;  p : Px g;  k✝ : p ∈ univ;  p' : Px g;  k : p' ∈ univ  ⊢ YM g p q * YM g p' q' * (RM g p p' * (ip v) ((O.E i q.1 q'.1) ((O.E j q.2 q'.2) v))) = YM g p q * RM g p p' * YM g p' q' * (ip v) ((O.E i q.1 q'.1) ((O.E j q.2 q'.2) v)) -/ ring
  have c := ((a.cmul 2).sub b).ale ((HI.add (u := Cp ψ i j) ⟨(couP H h n).2.1,rfl⟩ ((SpH h i j).cmul (2*lam g))).add (HI.cmul ⟨h.b.sq.i,s.2.2.2⟩ (czero g))) ((couP H h n).1.mono fun x p => (ptR H hg p _ _).trans_eq (by ring))
  --> c : 2 * (O.g2 v i j) (YM g) - (O.g2 v i j) A ≤ Cp ψ i j + 2 * lam g * Sp ψ i j + czero g * 1
  have d := O.g2p v n (A := (1+yeps g) • YM g-A) fun x => (sub_nonneg.2 (Ybound H hg x)).trans_eq (by
    --> x : Ix g × Ix g → ℝ
    --> ⊢ (1 + yeps g) * x ⬝ᵥ YM g *ᵥ x - ((RB g) (YM g *ᵥ x)) (YM g *ᵥ x) = ∑ p, ∑ q, x p * ((1 + yeps g) • YM g - A) p q * x q
    have : YM g *ᵥ x = ∑ q, x q • fun p => YM g p q := by ext p; /-> p : Px g  ⊢ (YM g *ᵥ x) p = (∑ q, x q • fun p => YM g p q) p -/ simp [mulVec, dotProduct, mul_comm]
    nth_rw 2 3 [this]; rw [qF]; simp only [mulVec, dotProduct, Finset.mul_sum, ← sum_sub_distrib]; sc p k; sc q k; simp [A]; /-> p : Px g;  k✝ : p ∈ univ;  q : Px g;  k : q ∈ univ  ⊢ (1 + yeps g) * (x p * (YM g p q * x q)) - (x p * ((RB g) fun p_1 => YM g p_1 p) fun p => YM g p q) * x q = x p * ((1 + yeps g) * YM g p q - ((RB g) fun p_1 => YM g p_1 p) fun p => YM g p q) * x q -/ ring)
  --> d : 0 ≤ (O.g2 v i j) ((1 + yeps g) • YM g - A)
  rw [map_sub, map_smul, smul_eq_mul] at d; /-> d : 0 ≤ (1 + yeps g) * (O.g2 v i j) (YM g) - (O.g2 v i j) A -/ linarith
def AA := mean fun x : X8 => ∑ i, ∑ j, sinc (4.2*‖x i-x j‖)
include H in
lemma lowB (hg : g < 2) (s : Mol.IsState ψ) : low g+8*mu-28*czero g+8*lam g+nuclearRepulsion nuclei ≤ Mol.energy ψ+lam g*AA ψ := by
  have h := stS s; have g3 : g < 3 := by omega
  --> h : St ψ
  have a := sum_le_sum (s := univ) fun i _ => low1 H hg g3 s i
  --> a : ∑ i, (mu + ((OO H g3).g1 ⟨ψ, ⋯⟩ i) (of fun a b => hP g ↑a ↑b)) ≤ ∑ i, (1 / 2 * TX i ψ - ∑ n ∈ range 3, nq n * Cn ψ i n)
  have b := sum_le_sum (s := univ) fun i _ => sum_le_sum (s := Iio i) fun j k => add_le_add (low2 H hg g3 s (mem_Iio.1 k).ne) (low2 H hg g3 s (mem_Iio.1 k).ne')
  --> b : ∑ i, ∑ i_1 < i, ((1 - yeps g) * ((OO H g3).g2 ⟨ψ, ⋯⟩ i_1 i) (YM g) + (1 - yeps g) * ((OO H g3).g2 ⟨ψ, ⋯⟩ i i_1) (YM g)) ≤ ∑ i, ∑ i_1 < i, (Cp ψ i_1 i + 2 * lam g * Sp ψ i_1 i + czero g + (Cp ψ i i_1 + 2 * lam g * Sp ψ i i_1 + czero g))
  have c := cert H hg (feas (OO H g3) ⟨ψ,h.b⟩ (by rw [← (ipH _ _).2, ← s.2.2.2]; simp [pow_two]) s.2.2.1)
  --> c : low g ≤ ((OO H g3).γ ⟨ψ, ⋯⟩) (of fun a b => hP g ↑a ↑b) + (1 - yeps g) / 2 * (((OO H g3).Γ ⟨ψ, ⋯⟩ 0) (YM g) + ((OO H g3).Γ ⟨ψ, ⋯⟩ 1) (YM g))
  have d : AA ψ = _ := ((HI.sum univ fun i _ => HI.sum univ fun j _ => SpH h i j).cg (fun x => by simp only [← Finset.mul_sum]; ring) rfl).2
  --> d : AA ψ = ∑ i, ∑ i_1, Sp ψ i i_1
  have e (i) : Sp ψ i i = 1 := by simpa [Sp] using s.2.2.2
  have f : ∑ i, ∑ j ∈ Iio i, Cp ψ i j = ∑ i, ∑ j ∈ Iio i, Cp ψ j i := by sc i k; sc j k; unfold Cp; congr 1; ext x; /-> i : Fin 8;  k✝ : i ∈ univ;  j : Fin 8;  k : j ∈ Iio i;  x : X8  ⊢ 1 / ‖x i - x j‖ * ψ x ^ 2 = 1 / ‖x j - x i‖ * ψ x ^ 2 -/ rw [norm_sub_rev]
  rw [enE H s, d]; grw [← a]
  --> ⊢ … ≤ ∑ i, (mu + ((OO H g3).g1 ⟨ψ, ⋯⟩ i) (of fun a b => hP g ↑a ↑b)) + ∑ i, ∑ j < i, Cp ψ i j + nuclearRepulsion nuclei + lam g * ∑ i, ∑ i_1, Sp ψ i i_1
  simp only [ex28, Orbs.γ, Orbs.Γ, LinearMap.sum_apply] at b c f ⊢
  --> b : (∑ i, ∑ j, if j < i then (1 - yeps g) * ((OO H g3).g2 ⟨ψ, ⋯⟩ j i) (YM g) + (1 - yeps g) * ((OO H g3).g2 ⟨ψ, ⋯⟩ i j) (YM g) else 0) ≤ ∑ i, ∑ j, if j < i then Cp ψ j i + 2 * lam g * Sp ψ j i + czero g + (Cp ψ i j + 2 * lam g * Sp ψ i j + czero g) else 0
  --> c : low g ≤ ∑ d, ((OO H g3).g1 ⟨ψ, ⋯⟩ d) (of fun a b => hP g ↑a ↑b) + (1 - yeps g) / 2 * (∑ x, ∑ d ∈ Orbs.prs 0 x, ((OO H g3).g2 ⟨ψ, ⋯⟩ d x) (YM g) + ∑ x, ∑ d ∈ Orbs.prs 1 x, ((OO H g3).g2 ⟨ψ, ⋯⟩ d x) (YM g))
  --> f : (∑ i, ∑ j, if j < i then Cp ψ i j else 0) = ∑ i, ∑ j, if j < i then Cp ψ j i else 0
  --> ⊢ … ≤ (… + ∑ i, ∑ j, if j < i then Cp ψ i j else 0) + nuclearRepulsion nuclei + lam g * ∑ i, ∑ i_1, Sp ψ i i_1
  simp only [Orbs.prs, sum_filter, Fin.sum_univ_eight, e] at b c f ⊢
  simp at b c f ⊢; linarith
abbrev I8 := Fin 8 → Ix 2
def cT (I : I8) := ci (I 0) (I 1) (I 2) (I 3) (I 4) (I 5) (I 6) (I 7)
def PP (f : Fin 8 → Space → ℝ) (x : X8) := ∏ m, f m (x m)
lemma PPB {f} (h : ∀ m, BI (f m)) : BI (PP f) := by
  choose C k using fun m => (h m).b
  --> C : Fin 8 → ℝ;  k : ∀ (m : Fin 8) (x : Space), ‖f m x‖ ≤ C m
  exact ⟨Finset.measurable_prod _ fun m _ => (h m).m.comp (measurable_pi_apply m), Integrable.fintype_prod fun m => (h m).i, ∏ m, C m, fun x => by rw [PP, norm_prod]; /-> x : X8  ⊢ ∏ b, ‖f b (x b)‖ ≤ ∏ m, C m -/ exact prod_le_prod (fun _ _ => norm_nonneg _) fun m _ => k m _⟩
def P0 (I : I8) := PP fun m => orb 2 (I m)
def P1 (I : I8) (i) (f : Space → ℝ) (x : X8) := f (x i)*∏ m ∈ univ.erase i, orb 2 (I m) (x m)
lemma P1e (I i f) : P1 I i f = PP fun m => if m = i then f else orb 2 (I m) := by
  ext x; rw [PP, ← mul_prod_erase _ _ (mem_univ i), if_pos rfl, P1]; congr 1; /-> x : X8  ⊢ ∏ m ∈ univ.erase i, orb 2 (↑(I m)) (x m) = ∏ x_1 ∈ univ.erase i, (if x_1 = i then f else orb 2 ↑(I x_1)) (x x_1) -/ exact prod_congr rfl fun m h => by rw [if_neg (ne_of_mem_erase h)]
lemma P01 (I i) : P0 I = P1 I i (orb 2 (I i)) := funext fun x => (mul_prod_erase univ (fun m => orb 2 (I m) (x m)) (mem_univ i)).symm
def Ψ (x : X8) := ∑ I, cT I*P0 I x
def dl (s : Finset (Fin 8)) (I J : I8) : ℝ := ∏ m ∈ s, if I m = J m then 1 else 0
lemma col1 (I : I8) (i) (F : I8 → ℝ) : ∑ J, F J*dl (univ.erase i) I J = ∑ c, F (update I i c) := by
  symm; refine Fintype.sum_of_injective _ (update_injective I i) _ _ (fun J h => ?_) fun c => ?_ <;> rw [dl, prod_boole]
  --> J : Fin 8 → Ix 2;  h : J ∉ Set.range (update I i)
  --> ⊢ (F J * if ∀ i_1 ∈ univ.erase i, I i_1 = J i_1 then 1 else 0) = 0
  · rw [if_neg, mul_zero]; /-> ⊢ ¬∀ i_1 ∈ univ.erase i, I i_1 = J i_1 -/ exact fun k => h ⟨J i, by funext m; /-> k : ∀ i_1 ∈ univ.erase i, I i_1 = J i_1;  m : Fin 8  ⊢ update I i (J i) m = J m -/ by_cases e : m = i <;> simp_all⟩
  --> c : Ix 2
  --> ⊢ F (update I i c) = F (update I i c) * if ∀ i_1 ∈ univ.erase i, I i_1 = update I i c i_1 then 1 else 0
  · rw [if_pos (by simp +contextual), mul_one]
lemma col2 (I : I8) {i j} (n : i ≠ j) (F : I8 → ℝ) : ∑ J, F J*dl ((univ.erase i).erase j) I J = ∑ c, ∑ d, F (update (update I i c) j d) := by
  rw [← Fintype.sum_prod_type']; symm
  --> ⊢ ∑ x, F (update (update I i x.1) j x.2) = ∑ J, F J * dl ((univ.erase i).erase j) I J
  refine Fintype.sum_of_injective (fun p : Px 2 => update (update I i p.1) j p.2) (fun p q h => Prod.ext (by simpa [n] using congrFun h i) (by simpa using congrFun h j)) _ _ (fun J h => ?_) fun c => ?_ <;> rw [dl, prod_boole]
  --> J : Fin 8 → Ix 2;  h : J ∉ Set.range fun p => update (update I i p.1) j p.2
  --> ⊢ (F J * if ∀ i_1 ∈ (univ.erase i).erase j, I i_1 = J i_1 then 1 else 0) = 0
  · rw [if_neg, mul_zero]; /-> ⊢ ¬∀ i_1 ∈ (univ.erase i).erase j, I i_1 = J i_1 -/ exact fun k => h ⟨(J i,J j), by clear h; funext m; /-> k : ∀ i_1 ∈ (univ.erase i).erase j, I i_1 = J i_1;  m : Fin 8  ⊢ (fun p => update (update I i p.1) j p.2) (J i, J j) m = J m -/ by_cases e : m = i <;> by_cases f : m = j <;> simp_all⟩
  --> c : Px 2
  --> ⊢ F (update (update I i c.1) j c.2) = F (update (update I i c.1) j c.2) * if ∀ i_1 ∈ (univ.erase i).erase j, I i_1 = update (update I i c.1) j c.2 i_1 then 1 else 0
  · rw [if_pos (by simp +contextual), mul_one]
include H
lemma oH (a : Ix 2) : H1 (orb 2 a) := orbH H (by simp) a.2
lemma oO (a b : Ix 2) : ∫ x, orb 2 a x*orb 2 b x = if a = b then 1 else 0 := (OO H (by simp)).o a b
lemma P1B (I i) {f} (h : BI f) : BI (P1 I i f) := by rw [P1e]; /-> ⊢ BI (PP fun m => if m = i then f else orb 2 ↑(I m)) -/ exact PPB fun m => by split_ifs; /-> m : Fin 8;  h✝ : m = i  ⊢ BI f -/ exacts [h, (oH H _).b]
lemma P1H (I J i) {f h} (a : BI f) (b : BI h) : HI (fun x => P1 I i f x*P1 J i h x) (K (-1) f h*dl (univ.erase i) I J) := by
  refine ⟨((P1B H I i a).mul (P1B H J i b)).i, ?_⟩
  --> ⊢ ∫ (x : X8), (fun x => P1 I i f x * P1 J i h x) x = ((K (-1)) f) h * dl (univ.erase i) I J
  simp only [P1e, PP, ← prod_mul_distrib]
  --> ⊢ ∫ (x : X8), ∏ x_1, (if x_1 = i then f else orb 2 ↑(I x_1)) (x x_1) * (if x_1 = i then h else orb 2 ↑(J x_1)) (x x_1) = …
  rw [integral_fintype_prod_volume_eq_prod (fun m y => (if m = i then f else orb 2 (I m)) y*(if m = i then h else orb 2 (J m)) y), ← mul_prod_erase _ _ (mem_univ i), Ki a b]
  --> ⊢ (∫ (x : Space), (if i = i then f else orb 2 ↑(I i)) x * (if i = i then h else orb 2 ↑(J i)) x) * ∏ x ∈ univ.erase i, ∫ (x_1 : Space), (if x = i then f else orb 2 ↑(I x)) x_1 * (if x = i then h else orb 2 ↑(J x)) x_1 = (∫ (x : Space), f x * h x) * dl (univ.erase i) I J
  simp only [if_true]; congr 1; /-> ⊢ … = dl (univ.erase i) I J -/ exact prod_congr rfl fun m h => by simp only [if_neg (ne_of_mem_erase h), oO H]
lemma T1 (i) (f h : Ix 2 → Space → ℝ) (a : ∀ m, BI (f m)) (b : ∀ m, BI (h m)) : HI (fun x => (∑ I, cT I*P1 I i (f (I i)) x)*∑ I, cT I*P1 I i (h (I i)) x) (∑ I, ∑ c, cT I*cT (update I i c)*K (-1) (f (I i)) (h c)) := by
  refine (HI.sum univ fun I _ => HI.sum univ fun J _ => (P1H H I J i (a (I i)) (b (J i))).cmul (cT I*cT J)).cg (fun x => ?_) ?_
  --> x : X8  ⊢ ∑ i_1, ∑ i_2, cT i_1 * cT i_2 * (P1 i_1 i (f (i_1 i)) x * P1 i_2 i (h (i_2 i)) x) = …
  · rw [sum_mul_sum]; sc I k; sc J k; /-> I : I8;  k✝ : I ∈ univ;  J : I8;  k : J ∈ univ  ⊢ cT I * cT J * (P1 I i (f (I i)) x * P1 J i (h (J i)) x) = cT I * P1 I i (f (I i)) x * (cT J * P1 J i (h (J i)) x) -/ ring
  --> ⊢ ∑ i_1, ∑ i_2, cT i_1 * cT i_2 * (((K (-1)) (f (i_1 i))) (h (i_2 i)) * dl (univ.erase i) i_1 i_2) = ∑ I, …
  · simp only [← mul_assoc, col1, update_self]
lemma T2 {i j} (n : i ≠ j) : HI (fun x : X8 => gs 2 (‖x i-x j‖^2)*(Ψ x*Ψ x)) (∑ I, ∑ c, ∑ d, cT I*cT (update (update I i c) j d)*RR 2 (I i) c (I j) d) := by
  have sp (f : Fin 8 → ℝ) : ∏ m, f m = f i*f j*∏ m ∈ (univ.erase i).erase j, f m := by
    rw [mul_assoc, mul_prod_erase _ _ (by simp [n.symm]), mul_prod_erase _ _ (mem_univ i)]
  have this (I J : I8) : HI (fun x : X8 => gs 2 (‖x i-x j‖^2)*(P0 I x*P0 J x)) (RR 2 (I i) (J i) (I j) (J j)*dl ((univ.erase i).erase j) I J) := by
    let f m y := orb 2 (I m) y*orb 2 (J m) y
    have b (m) : BI (f m) := (oH H _).b.mul (oH H _).b
    have e (x : X8) : P0 I x*P0 J x = f i (x i)*f j (x j)*∏ m ∈ (univ.erase i).erase j, f m (x m) := by rw [← sp fun m => f m (x m)]; /-> ⊢ P0 I x * P0 J x = ∏ m, f m (x m) -/ simp only [P0, PP, f, prod_mul_distrib]
    obtain ⟨w,W⟩ : ∃ w : Space → ℝ, HI w 1 := ⟨_, (OO H (g := 2) (by simp)).w⟩
    refine (sliceR H (g := 2) (by simp) n (b i) (b j) (U := fun x => ∏ m ∈ (univ.erase i).erase j, f m (x m)) (fun x y => prod_congr rfl (by simp +contextual)) (fun x y => prod_congr rfl (by simp +contextual)) W (((PPB fun m => (oH H (I m)).b).mul (PPB fun m => (oH H (J m)).b)).hi.cg e rfl).1).cg (fun x => by rw [e]) ?_
    --> ⊢ ((KR 2) (f i)) (f j) * ∫ (x : X8), (∏ m ∈ (univ.erase i).erase j, f m (x m)) * (w (x j) * w (x i)) = RR 2 ↑(I i) ↑(J i) ↑(I j) ↑(J j) * dl ((univ.erase i).erase j) I J
    congr 1
    --> ⊢ ∫ (x : X8), (∏ m ∈ (univ.erase i).erase j, f m (x m)) * (w (x j) * w (x i)) = dl ((univ.erase i).erase j) I J
    let F m := if m = i ∨ m = j then w else f m
    have k : ∀ m ∈ (univ.erase i).erase j, F m = f m := by simp +contextual [F]
    refine Eq.trans ?_ ((integral_fintype_prod_volume_eq_prod F).trans ?_)
    --> ⊢ … = ∫ (x : Fin 8 → Space), ∏ i, F i (x i)
    · congr 1; ext x; symm; rw [sp, prod_congr rfl fun m h => by rw [k m h]]; simp only [F, true_or, or_true, if_true]; /-> x : X8  ⊢ w (x i) * w (x j) * ∏ m ∈ (univ.erase i).erase j, f m (x m) = … -/ ring
    --> ⊢ ∏ i, ∫ (x : Space), F i x = dl ((univ.erase i).erase j) I J
    · rw [sp, prod_congr rfl fun m h => by rw [k m h]]; /-> ⊢ ((∫ (x : Space), F i x) * ∫ (x : Space), F j x) * ∏ m ∈ (univ.erase i).erase j, ∫ (x : Space), f m x = dl ((univ.erase i).erase j) I J -/ simp only [F, true_or, or_true, if_true, W.2, one_mul, f, oO H, dl]
  refine (HI.sum univ fun I _ => HI.sum univ fun J _ => (this I J).cmul (cT I*cT J)).cg (fun x => ?_) ?_
  --> x : X8  ⊢ ∑ i_1, ∑ i_2, cT i_1 * cT i_2 * (gs 2 (‖x i - x j‖ ^ 2) * (P0 i_1 x * P0 i_2 x)) = …
  · rw [Ψ, sum_mul_sum]; simp only [Finset.mul_sum]; sc I k; sc J k; /-> I : I8;  k✝ : I ∈ univ;  J : I8;  k : J ∈ univ  ⊢ cT I * cT J * (gs 2 (‖x i - x j‖ ^ 2) * (P0 I x * P0 J x)) = gs 2 (‖x i - x j‖ ^ 2) * (cT I * P0 I x * (cT J * P0 J x)) -/ ring
  --> ⊢ ∑ i_1, ∑ i_2, cT i_1 * cT i_2 * (RR 2 ↑(i_1 i) ↑(i_2 i) ↑(i_1 j) ↑(i_2 j) * dl ((univ.erase i).erase j) i_1 i_2) = ∑ I, …
  · simp only [← mul_assoc, col2 _ n, update_self, update_of_ne n]
lemma ΨD (i k x) : DX i k Ψ x = ∑ I, cT I*P1 I i (dd k (orb 2 (I i))) x := by
  have : HasFDerivAt Ψ _ x := HasFDerivAt.fun_sum (u := univ) fun (I : I8) _ => (HasFDerivAt.finset_prod (u := univ) fun m _ => ((oH H (I m)).df (x m)).hasFDerivAt.comp x (hasFDerivAt_apply (𝕜 := ℝ) m x)).const_mul (cT I)
  --> this : HasFDerivAt Ψ (∑ i, cT i • ∑ i_1, (∏ j ∈ univ.erase i_1, (orb 2 ↑(i j) ∘ fun f => f j) x) • fderiv ℝ (orb 2 ↑(i i_1)) (x i_1) ∘SL ContinuousLinearMap.proj i_1) x
  rw [DX, this.fderiv]; simp only [ContinuousLinearMap.sum_apply, ContinuousLinearMap.smul_apply, smul_eq_mul]; sc I h; congr 1
  --> I : I8;  h : I ∈ univ
  --> ⊢ ∑ x_1, (∏ j ∈ univ.erase x_1, (orb 2 ↑(I j) ∘ fun f => f j) x) * (fderiv ℝ (orb 2 ↑(I x_1)) (x x_1) ∘SL ContinuousLinearMap.proj x_1) (Pi.single i (ee k)) = P1 I i (dd k (orb 2 ↑(I i))) x
  rw [Fintype.sum_eq_single i (by simp +contextual)]; /-> ⊢ (∏ j ∈ univ.erase i, (orb 2 ↑(I j) ∘ fun f => f j) x) * (fderiv ℝ (orb 2 ↑(I i)) (x i) ∘SL ContinuousLinearMap.proj i) (Pi.single i (ee k)) = P1 I i (dd k (orb 2 ↑(I i))) x -/ simp [P1, dd, mul_comm]
lemma ΨP : Pauli 4 Ψ := by
  intro i j n e x
  --> i j : Fin 8;  n : i ≠ j;  e : ↑i < 4 ↔ ↑j < 4;  x : Fin 8 → Space  ⊢ Ψ (x ∘ ⇑(Equiv.swap i j)) = -Ψ x
  have s (a b c d : Ix 2) := H.fsg _ a.2 _ b.2 _ c.2 _ d.2
  --> s : ∀ (a b c d : Ix 2), sid ↑b ↑a ↑c ↑d = sid ↑a ↑b ↑c ↑d ∧ sid ↑a ↑c ↑b ↑d = sid ↑a ↑b ↑c ↑d ∧ sid ↑a ↑b ↑d ↑c = sid ↑a ↑b ↑c ↑d ∧ sgn ↑b ↑a ↑c ↑d = -sgn ↑a ↑b ↑c ↑d ∧ sgn ↑a ↑c ↑b ↑d = -sgn ↑a ↑b ↑c ↑d ∧ sgn ↑a ↑b ↑d ↑c = -sgn ↑a ↑b ↑c ↑d
  let A (u v : ℕ × ℝ) := u.1 = v.1 ∧ u.2 = -v.2
  let S (a b c d : Ix 2) := (sid a b c d, sgn a b c d)
  have t {u v w z} (a : A u v) (b : A v w) (c : A w z) : A u z := ⟨by rw [a.1, b.1, c.1], by rw [a.2, b.2, c.2, neg_neg]⟩
  have s1 (a b c d) : A (S b a c d) (S a b c d) := ⟨(s a b c d).1, (s a b c d).2.2.2.1⟩
  have s2 (a b c d) : A (S a c b d) (S a b c d) := ⟨(s a b c d).2.1, (s a b c d).2.2.2.2.1⟩
  have s3 (a b c d) : A (S a b d c) (S a b c d) := ⟨(s a b c d).2.2.1, (s a b c d).2.2.2.2.2⟩
  have s4 (a b c d) : A (S c b a d) (S a b c d) := t (s1 _ _ _ _) (s2 _ _ _ _) (s1 _ _ _ _)
  have s5 (a b c d) : A (S a d c b) (S a b c d) := t (s2 _ _ _ _) (s3 _ _ _ _) (s2 _ _ _ _)
  have s6 (a b c d) : A (S d b c a) (S a b c d) := t (s1 _ _ _ _) (s5 _ _ _ _) (s1 _ _ _ _)
  let C (u v : ℕ × ℝ) := if did u.1 v.1 = 0 then 0 else u.2*v.2*cc (did u.1 v.1)
  have c0 (I) : cT I = C (S (I 0) (I 1) (I 2) (I 3)) (S (I 4) (I 5) (I 6) (I 7)) := rfl
  have c1 {u v w} (a : A u v) : C u w = -C v w := by simp only [C, a.1, a.2]; /-> ⊢ (if did v.1 w.1 = 0 then 0 else -v.2 * w.2 * cc (did v.1 w.1)) = -if did v.1 w.1 = 0 then 0 else v.2 * w.2 * cc (did v.1 w.1) -/ split_ifs <;> simp
  have c2 {u v w} (a : A u v) : C w u = -C w v := by simp only [C, a.1, a.2]; /-> ⊢ (if did w.1 v.1 = 0 then 0 else w.2 * -v.2 * cc (did w.1 v.1)) = -if did w.1 v.1 = 0 then 0 else w.2 * v.2 * cc (did w.1 v.1) -/ split_ifs <;> simp
  clear_value C S A
  have this (I : I8) : cT (I ∘ Equiv.swap i j) = -cT I := by
    rw [c0, c0]
    --> ⊢ C (S ((I ∘ ⇑(Equiv.swap i j)) 0) ((I ∘ ⇑(Equiv.swap i j)) 1) ((I ∘ ⇑(Equiv.swap i j)) 2) ((I ∘ ⇑(Equiv.swap i j)) 3)) (S ((I ∘ ⇑(Equiv.swap i j)) 4) ((I ∘ ⇑(Equiv.swap i j)) 5) ((I ∘ ⇑(Equiv.swap i j)) 6) ((I ∘ ⇑(Equiv.swap i j)) 7)) = -C (S (I 0) (I 1) (I 2) (I 3)) (S (I 4) (I 5) (I 6) (I 7))
    fin_cases i <;> fin_cases j <;> first | exact absurd rfl n | exact absurd e (by decide) | skip
    --> n : (fun i => i) ⟨0, ⋯⟩ ≠ (fun i => i) ⟨1, ⋯⟩
    --> e : ↑((fun i => i) ⟨0, ⋯⟩) < 4 ↔ ↑((fun i => i) ⟨1, ⋯⟩) < 4  ⊢ (long)
    all_goals simp [Equiv.swap_apply_def]; (first | apply c1 | apply c2); first | apply s1 | apply s2 | apply s3 | apply s4 | apply s5 | apply s6
  rw [Ψ, Ψ, ← sum_neg_distrib]
  --> ⊢ ∑ I, cT I * P0 I (x ∘ ⇑(Equiv.swap i j)) = ∑ x_1, -(cT x_1 * P0 x_1 x)
  refine Fintype.sum_bijective (fun I : I8 => I ∘ Equiv.swap i j) (Involutive.bijective fun I => by funext m; simp) _ _ fun I => ?_
  --> I : I8
  --> ⊢ cT I * P0 I (x ∘ ⇑(Equiv.swap i j)) = -(cT (I ∘ ⇑(Equiv.swap i j)) * P0 (I ∘ ⇑(Equiv.swap i j)) x)
  rw [this, neg_mul, neg_neg]; refine congrArg (cT I * ·) ?_; unfold P0 PP
  --> ⊢ ∏ m, (fun m => orb 2 ↑(I m)) m ((x ∘ ⇑(Equiv.swap i j)) m) = ∏ m, (fun m => orb 2 ↑((I ∘ ⇑(Equiv.swap i j)) m)) m (x m)
  exact Fintype.prod_equiv (Equiv.swap i j) _ _ (by simp)
lemma ΨQ : QQ Ψ < 0 := by
  have b (a) := (oH H a).b
  --> b : ∀ (a : Ix 2), BI (orb 2 ↑a)
  have n := T1 H 0 _ _ b b
  --> n : HI (fun x => (∑ I, cT I * P1 I 0 (orb 2 ↑(I 0)) x) * ∑ I, cT I * P1 I 0 (orb 2 ↑(I 0)) x) (∑ I, ∑ c, cT I * cT (update I 0 c) * ((K (-1)) (orb 2 ↑(I 0))) (orb 2 ↑c))
  simp only [← P01, orbO H (show 2 < 3 by simp) (Fin.is_lt _) (Fin.is_lt _), Fin.val_inj, mul_boole, sum_ite_eq, mem_univ, if_true, update_eq_self] at n
  --> n : HI (fun x => (∑ x_1, cT x_1 * P0 x_1 x) * ∑ x_1, cT x_1 * P0 x_1 x) (∑ x, cT x * cT x)
  have o (i) : HI (fun x : X8 => (1/2+32*eps)*∑ k, DX i k Ψ x^2-VV 4 (x i)*(Ψ x*Ψ x)) (∑ I, ∑ c, cT I*cT (update I i c)*HT (I i) c) := by
    refine (((HI.sum univ fun k _ => T1 H i _ _ (fun a => (oH H a).d k) fun a => (oH H a).d k).cmul (1/2+32*eps)).sub (T1 H i _ _ (fun a => VB H (g := 4) (by simp) (b a)) b)).cg (fun x => ?_) ?_
    --> x : X8
    --> ⊢ (1 / 2 + 32 * eps) * ∑ i_1, (∑ I, cT I * P1 I i (dd i_1 (orb 2 ↑(I i))) x) * ∑ I, cT I * P1 I i (dd i_1 (orb 2 ↑(I i))) x - (∑ I, cT I * P1 I i (VV 4 * orb 2 ↑(I i)) x) * ∑ I, cT I * P1 I i (orb 2 ↑(I i)) x = …
    · simp only [ΨD H, pow_two, ← P01]; rw [← mul_assoc]; congr 2; rw [Ψ, Finset.mul_sum]; sc I h; simp only [P01 I i, P1, Pi.mul_apply]; /-> I : I8;  h : I ∈ univ  ⊢ cT I * (VV 4 (x i) * orb 2 (↑(I i)) (x i) * ∏ m ∈ univ.erase i, orb 2 (↑(I m)) (x m)) = VV 4 (x i) * (cT I * (orb 2 (↑(I i)) (x i) * ∏ m ∈ univ.erase i, orb 2 (↑(I m)) (x m))) -/ ring
    --> ⊢ (1 / 2 + 32 * eps) * ∑ i_1, ∑ I, ∑ c, cT I * cT (update I i c) * ((K (-1)) (dd i_1 (orb 2 ↑(I i)))) (dd i_1 (orb 2 ↑c)) - ∑ I, ∑ c, cT I * cT (update I i c) * ((K (-1)) (VV 4 * orb 2 ↑(I i))) (orb 2 ↑c) = ∑ I, …
    · rw [sum_comm, Finset.mul_sum, ← sum_sub_distrib]; sc I h; rw [sum_comm, Finset.mul_sum, ← sum_sub_distrib]; sc c h
      --> I : I8;  h✝ : I ∈ univ;  c : Ix 2;  h : c ∈ univ
      --> ⊢ (1 / 2 + 32 * eps) * ∑ x, cT I * cT (update I i c) * ((K (-1)) (dd x (orb 2 ↑(I i)))) (dd x (orb 2 ↑c)) - … = …
      rw [HTe H (I i).2 c.2, TKe (oH H _) (oH H _), ← Finset.mul_sum]; /-> ⊢ (1 / 2 + 32 * eps) * (cT I * cT (update I i c) * ∑ i_1, ((K (-1)) (dd i_1 (orb 2 ↑(I i)))) (dd i_1 (orb 2 ↑c))) - … = cT I * cT (update I i c) * ((1 / 2 + 32 * eps) * ∑ k, ((K (-1)) (dd k (orb 2 ↑(I i)))) (dd k (orb 2 ↑c)) - ((K (-1)) (VV 4 * orb 2 ↑(I i))) (orb 2 ↑c)) -/ ring
  have q : QQ Ψ = _ := (((HI.sum univ fun i _ => (o i).add (HI.sum (Iio i) fun j k => T2 H (mem_Iio.1 k).ne')).sub (HI.cmul (f := fun x => Ψ x*Ψ x) n (par 5))).cg (fun x => by simp only [Vb, sum_add_distrib, sum_sub_distrib, ← Finset.sum_mul, ← Finset.mul_sum]; ring) rfl).2
  --> q : QQ Ψ = ∑ i, (∑ I, ∑ c, cT I * cT (update I i c) * HT ↑(I i) ↑c + ∑ i_1 < i, ∑ I, ∑ c, ∑ d, cT I * cT (update (update I i c) i_1 d) * RR 2 ↑(I i) ↑c ↑(I i_1) ↑d) - par 5 * ∑ x, cT x * cT x
  obtain ⟨R,r,B⟩ := BigE H (g := 2) (by simp)
  --> R : ℕ → ℕ → ℕ → ℕ → ℝ;  r : ∀ a < nM 2, ∀ c < nM 2, ∀ b < nM 2, ∀ d < nM 2, R a c b d = RR 2 a c b d
  --> B : Big 2 = if 2 < 2 then ∑ s ∈ range 2, ∑ c ∈ range 4, frobG R 2 (4 * s + c) else triF R 2
  refine lt_of_eq_of_lt ?_ H.fT
  --> ⊢ QQ Ψ = Big 2
  rw [B, if_neg (by simp), q]
  --> ⊢ ∑ i, (∑ I, ∑ c, cT I * cT (update I i c) * HT ↑(I i) ↑c + ∑ i_1 < i, ∑ I, ∑ c, ∑ d, cT I * cT (update (update I i c) i_1 d) * RR 2 ↑(I i) ↑c ↑(I i_1) ↑d) - par 5 * ∑ x, cT x * cT x = triF R 2
  let p (I : I8) (m : ℕ) := pick m (I 0) (I 1) (I 2) (I 3) (I 4) (I 5) (I 6) (I 7)
  have pe (I) (m : Fin 8) : p I m = I m := by fin_cases m <;> rfl
  have ce (f : ℕ → ℕ) (I : I8) (h : ∀ m : Fin 8, f m = I m) : cI8 f = cT I := by simp only [cT, ← h]; /-> ⊢ cI8 f = ci (f ↑0) (f ↑1) (f ↑2) (f ↑3) (f ↑4) (f ↑5) (f ↑6) (f ↑7) -/ rfl
  trans ∑ I, cT I*locF R 2 (p I)
  --> ⊢ … = ∑ I, cT I * locF R 2 (p I)
  · simp only [locF, mul_sub, sum_sub_distrib]; congr 1; swap
    --> ⊢ par 5 * ∑ x, cT x * cT x = ∑ x, cT x * (par 5 * cI8 (p x))
    · rw [Finset.mul_sum]; sc I h; rw [ce _ I (pe I)]; /-> I : I8;  h : I ∈ univ  ⊢ par 5 * (cT I * cT I) = cT I * (par 5 * cT I) -/ ring
    --> ⊢ … = ∑ x, cT x * ∑ i ∈ range 8, (∑ c ∈ range nO, (cI8 fun m => if i = m then c else p x m) * HT (p x i) c + ∑ j ∈ range 8, if j < i then ∑ c ∈ range nO, ∑ d ∈ range nO, if cx (oc 2 (p x i)) (oc 2 c) = cx (oc 2 (p x j)) (oc 2 d) then (cI8 fun m => if j = m then d else if i = m then c else p x m) * R (p x i) c (p x j) d else 0 else 0)
    simp only [nO, sum_range, Finset.mul_sum, mul_add]; rw [sum_comm]; sc i h; rw [sum_add_distrib]; congr 1
    --> i : Fin 8;  h : i ∈ univ
    --> ⊢ … = ∑ x, ∑ i_1, cT x * ((cI8 fun m => if ↑i = m then ↑i_1 else p x m) * HT (p x ↑i) ↑i_1)
    · sc I h; sc c h; rw [pe, ce _ (update I i c), mul_assoc]
      --> I : I8;  h✝ : I ∈ univ;  c : Ix 2;  h : c ∈ univ
      --> ⊢ ∀ (m : Fin 8), (if ↑i = ↑m then ↑c else p I ↑m) = ↑(update I i c m)
      intro m; simp only [pe, update_apply, Fin.val_inj, eq_comm (a := i)]; /-> m : Fin 8  ⊢ (if m = i then ↑c else ↑(I m)) = ↑(if m = i then c else I m) -/ split_ifs <;> rfl
    --> i : Fin 8;  h : i ∈ univ
    --> ⊢ … = ∑ x, ∑ i_1, cT x * if ↑i_1 < ↑i then ∑ i_2, ∑ i_3, if cx (oc 2 (p x ↑i)) (oc 2 ↑i_2) = cx (oc 2 (p x ↑i_1)) (oc 2 ↑i_3) then (cI8 fun m => if ↑i_1 = m then ↑i_3 else if ↑i = m then ↑i_2 else p x m) * R (p x ↑i) (↑i_2) (p x ↑i_1) ↑i_3 else 0 else 0
    rw [sum_comm]; sc I h; rw [← filter_gt_eq_Iio, sum_filter]; sc j h; simp only [Fin.val_fin_lt]; split_ifs; swap; /-> I : I8;  h✝¹ : I ∈ univ;  j : Fin 8;  h : j ∈ univ;  h✝ : ¬j < i  ⊢ 0 = cT I * 0 -/ simp
    --> I : I8;  h✝¹ : I ∈ univ;  j : Fin 8;  h : j ∈ univ;  h✝ : j < i
    --> ⊢ ∑ c, ∑ d, cT I * cT (update (update I i c) j d) * RR 2 ↑(I i) ↑c ↑(I j) ↑d = cT I * ∑ i_1, ∑ i_2, if cx (oc 2 (p I ↑i)) (oc 2 ↑i_1) = cx (oc 2 (p I ↑j)) (oc 2 ↑i_2) then (cI8 fun m => if ↑j = m then ↑i_2 else if ↑i = m then ↑i_1 else p I m) * R (p I ↑i) (↑i_1) (p I ↑j) ↑i_2 else 0
    simp only [Finset.mul_sum, pe]; sc c h; sc d h; split_ifs with k
    --> c : Ix 2;  h✝ : c ∈ univ;  d : Ix 2;  h : d ∈ univ
    --> k : cx (oc 2 ↑(I i)) (oc 2 ↑c) = cx (oc 2 ↑(I j)) (oc 2 ↑d)
    --> ⊢ … = cT I * ((cI8 fun m => if ↑j = m then ↑d else if ↑i = m then ↑c else p I m) * R ↑(I i) ↑c ↑(I j) ↑d)
    · rw [r _ (I i).2 _ c.2 _ (I j).2 _ d.2, ce _ (update (update I i c) j d), mul_assoc]
      --> ⊢ ∀ (m : Fin 8), (if ↑j = ↑m then ↑d else if ↑i = ↑m then ↑c else p I ↑m) = ↑(update (update I i c) j d m)
      intro m; simp only [pe, update_apply, Fin.val_inj, eq_comm (a := i), eq_comm (a := j)]; /-> m : Fin 8  ⊢ (if m = j then ↑d else if m = i then ↑c else ↑(I m)) = ↑(if m = j then d else if m = i then c else I m) -/ split_ifs <;> rfl
    --> c : Ix 2;  h✝ : c ∈ univ;  d : Ix 2;  h : d ∈ univ
    --> k : ¬cx (oc 2 ↑(I i)) (oc 2 ↑c) = cx (oc 2 ↑(I j)) (oc 2 ↑d)
    --> ⊢ cT I * cT (update (update I i c) j d) * RR 2 ↑(I i) ↑c ↑(I j) ↑d = cT I * 0
    · rw [RRz H (by simp) (I i).2 c.2 (I j).2 d.2 k]; /-> ⊢ cT I * cT (update (update I i c) j d) * 0 = cT I * 0 -/ simp
  --> ⊢ ∑ I, cT I * locF R 2 (p I) = triF R 2
  have S {n} (F : (Fin (n+1) → Ix 2) → ℝ) : ∑ I, F I = ∑ a, ∑ I, F (vecCons a I) := by
    rw [← (Fin.consEquiv fun _ => Ix 2).sum_comp, Fintype.sum_prod_type]; /-> ⊢ ∑ x, ∑ y, F ((Fin.consEquiv fun x => Ix 2) (x, y)) = ∑ a, ∑ I, F (vecCons a I) -/ rfl
  unfold triF nO
  --> ⊢ ∑ I, cT I * locF R 2 (p I) = ∑ a ∈ range (nM 2), ∑ b ∈ range (nM 2), ∑ c ∈ range (nM 2), ∑ d ∈ range (nM 2), if sgn a b c d = 0 then 0 else ∑ p ∈ range (nM 2), ∑ q ∈ range (nM 2), ∑ r ∈ range (nM 2), ∑ s ∈ range (nM 2), if did (sid a b c d) (sid p q r s) = 0 then 0 else ci a b c d p q r s * locF R 2 fun m => pick m a b c d p q r s
  iterate 4 (rw [S, sum_range]; refine sum_congr rfl fun _ _ => ?_)
  --> x✝⁷ : Ix 2;  x✝⁶ : x✝⁷ ∈ univ;  x✝⁵ : Ix 2;  x✝⁴ : x✝⁵ ∈ univ;  x✝³ : Ix 2;  x✝² : x✝³ ∈ univ
  --> x✝¹ : Ix 2;  x✝ : x✝¹ ∈ univ  ⊢ (long)
  split_ifs with z
  --> z : sgn ↑x✝⁷ ↑x✝⁵ ↑x✝³ ↑x✝¹ = 0
  --> ⊢ ∑ I, cT (vecCons x✝⁷ (vecCons x✝⁵ (vecCons x✝³ (vecCons x✝¹ I)))) * locF R 2 (p (vecCons x✝⁷ (vecCons x✝⁵ (vecCons x✝³ (vecCons x✝¹ I))))) = 0
  · refine sum_eq_zero fun I _ => mul_eq_zero_of_left ?_ _; /-> x✝⁷ : x✝⁸ ∈ univ;  x✝⁵ : x✝⁶ ∈ univ;  x✝³ : x✝⁴ ∈ univ;  x✝¹ : x✝² ∈ univ;  z : sgn ↑x✝⁸ ↑x✝⁶ ↑x✝⁴ ↑x✝² = 0;  I : Fin 4 → Ix 2;  x✝ : I ∈ univ  ⊢ cT (vecCons x✝⁸ (vecCons x✝⁶ (vecCons x✝⁴ (vecCons x✝² I)))) = 0 -/ simp [cT, ci, z]
  --> z : ¬sgn ↑x✝⁷ ↑x✝⁵ ↑x✝³ ↑x✝¹ = 0
  --> ⊢ ∑ I, cT (vecCons x✝⁷ (vecCons x✝⁵ (vecCons x✝³ (vecCons x✝¹ I)))) * locF R 2 (p (vecCons x✝⁷ (vecCons x✝⁵ (vecCons x✝³ (vecCons x✝¹ I))))) = ∑ p ∈ range (nM 2), ∑ q ∈ range (nM 2), ∑ r ∈ range (nM 2), ∑ s ∈ range (nM 2), if did (sid ↑x✝⁷ ↑x✝⁵ ↑x✝³ ↑x✝¹) (sid p q r s) = 0 then 0 else ci (↑x✝⁷) (↑x✝⁵) (↑x✝³) (↑x✝¹) p q r s * locF R 2 fun m => pick m (↑x✝⁷) (↑x✝⁵) (↑x✝³) (↑x✝¹) p q r s
  iterate 4 (rw [S, sum_range]; refine sum_congr rfl fun _ _ => ?_)
  --> x✝¹⁴ : x✝¹⁵ ∈ univ;  x✝¹² : x✝¹³ ∈ univ;  x✝¹⁰ : x✝¹¹ ∈ univ;  x✝⁸ : x✝⁹ ∈ univ
  --> z : ¬sgn ↑x✝¹⁵ ↑x✝¹³ ↑x✝¹¹ ↑x✝⁹ = 0
  --> ⊢ ∑ I, cT (vecCons x✝¹⁵ (vecCons x✝¹³ (vecCons x✝¹¹ (vecCons x✝⁹ …)))) * locF R 2 (p (vecCons x✝¹⁵ (vecCons x✝¹³ (vecCons x✝¹¹ (vecCons x✝⁹ …))))) = if did (sid ↑x✝¹⁵ ↑x✝¹³ ↑x✝¹¹ ↑x✝⁹) (sid ↑x✝⁷ ↑x✝⁵ ↑x✝³ ↑x✝¹) = 0 then 0 else ci ↑x✝¹⁵ ↑x✝¹³ ↑x✝¹¹ ↑x✝⁹ ↑x✝⁷ ↑x✝⁵ ↑x✝³ ↑x✝¹ * locF R 2 fun m => pick m ↑x✝¹⁵ ↑x✝¹³ ↑x✝¹¹ ↑x✝⁹ ↑x✝⁷ ↑x✝⁵ ↑x✝³ ↑x✝¹
  rw [Fintype.sum_unique]; split_ifs with y
  --> y : did (sid ↑x✝¹⁵ ↑x✝¹³ ↑x✝¹¹ ↑x✝⁹) (sid ↑x✝⁷ ↑x✝⁵ ↑x✝³ ↑x✝¹) = 0
  --> ⊢ cT (vecCons x✝¹⁵ (vecCons x✝¹³ (vecCons x✝¹¹ (vecCons x✝⁹ (vecCons x✝⁷ (vecCons x✝⁵ (vecCons x✝³ (vecCons x✝¹ default)))))))) * locF R 2 (p (vecCons x✝¹⁵ (vecCons x✝¹³ (vecCons x✝¹¹ (vecCons x✝⁹ (vecCons x✝⁷ (vecCons x✝⁵ (vecCons x✝³ (vecCons x✝¹ default))))))))) = 0
  · refine mul_eq_zero_of_left ?_ _; /-> ⊢ cT (vecCons x✝¹⁵ (vecCons x✝¹³ (vecCons x✝¹¹ (vecCons x✝⁹ (vecCons x✝⁷ (vecCons x✝⁵ (vecCons x✝³ (vecCons x✝¹ default)))))))) = 0 -/ simp [cT, ci, y]
  --> y : ¬did (sid ↑x✝¹⁵ ↑x✝¹³ ↑x✝¹¹ ↑x✝⁹) (sid ↑x✝⁷ ↑x✝⁵ ↑x✝³ ↑x✝¹) = 0
  --> ⊢ cT (vecCons x✝¹⁵ (vecCons x✝¹³ (vecCons x✝¹¹ (vecCons x✝⁹ (vecCons x✝⁷ (vecCons x✝⁵ (vecCons x✝³ (vecCons x✝¹ default)))))))) * locF R 2 (p (vecCons x✝¹⁵ (vecCons x✝¹³ (vecCons x✝¹¹ (vecCons x✝⁹ (vecCons x✝⁷ (vecCons x✝⁵ (vecCons x✝³ (vecCons x✝¹ default))))))))) = …
  · rfl
lemma trial : ∃ φ, Mol.IsState φ ∧ Mol.energy φ ≤ par 5+nuclearRepulsion nuclei := by
  obtain ⟨φ,a,b,c⟩ := cutoff H (ψ := Ψ) (ContDiff.sum fun I _ => contDiff_const.mul (contDiff_prod (t := univ) (f := fun m (x : X8) => orb 2 (I m) (x m)) fun m _ => (oH H (I m)).c.comp (contDiff_apply _ _ m))) (BI.sum _ fun I => (PPB fun m => (oH H _).b).cmul _)
    (fun i k => by rw [funext (ΨD H i k)]; exact BI.sum _ fun I => (P1B H _ _ ((oH H _).d k)).cmul _) (ΨP H) (ΨQ H)
  --> φ : X8 → ℝ;  a : St φ;  b : Pauli 4 φ;  c : QQ φ < 0
  exact normz H a b c
lemma final {l u : ℝ} (p : 0 < lam 0) (n : lam 1 < 0) (hl : par 5+lam 0*l < low 0+8*mu-28*czero 0+8*lam 0) (hu : par 5+lam 1*u < low 1+8*mu-28*czero 1+8*lam 1) : Claim l ∧ ¬Claim u := by
  obtain ⟨φ,s,e⟩ := trial H
  --> φ : (Fin 8 → Space) → ℝ;  s : Mol.IsState φ;  e : Mol.energy φ ≤ par 5 + nuclearRepulsion nuclei
  have L0 := fun ψ => lowB (ψ := ψ) H (g := 0) (by simp)
  --> L0 : ∀ (ψ : X8 → ℝ), Mol.IsState ψ → low 0 + 8 * mu - 28 * czero 0 + 8 * lam 0 + nuclearRepulsion nuclei ≤ Mol.energy ψ + lam 0 * AA ψ
  have L1 := fun ψ => lowB (ψ := ψ) H (g := 1) (by simp)
  --> L1 : ∀ (ψ : X8 → ℝ), Mol.IsState ψ → low 1 + 8 * mu - 28 * czero 1 + 8 * lam 1 + nuclearRepulsion nuclei ≤ Mol.energy ψ + lam 1 * AA ψ
  generalize low 0+8*mu-28*czero 0+8*lam 0 = a at *; generalize low 1+8*mu-28*czero 1+8*lam 1 = b at *
  --> a : ℝ;  hl : par 5 + lam 0 * l < a
  --> L0 : ∀ (ψ : X8 → ℝ), Mol.IsState ψ → a + nuclearRepulsion nuclei ≤ Mol.energy ψ + lam 0 * AA ψ;  b : ℝ
  --> hu : par 5 + lam 1 * u < b
  --> L1 : ∀ (ψ : X8 → ℝ), Mol.IsState ψ → b + nuclearRepulsion nuclei ≤ Mol.energy ψ + lam 1 * AA ψ
  have G : Mol.groundEnergy ≤ Mol.energy φ := by
    refine csInf_le ⟨min a b+nuclearRepulsion nuclei, ?_⟩ ⟨φ,s,rfl⟩
    --> ⊢ min a b + nuclearRepulsion nuclei ∈ lowerBounds (Mol.energy '' {ψ | Mol.IsState ψ})
    rintro _ ⟨ψ,h,rfl⟩; have := L0 ψ h; have := L1 ψ h; have := min_le_left a b; have := min_le_right a b
    --> ψ : (Fin 8 → Space) → ℝ;  h : ψ ∈ {ψ | Mol.IsState ψ}
    --> this✝² : a + nuclearRepulsion nuclei ≤ Mol.energy ψ + lam 0 * AA ψ
    --> this✝¹ : b + nuclearRepulsion nuclei ≤ Mol.energy ψ + lam 1 * AA ψ;  this✝ : min a b ≤ a
    --> this : min a b ≤ b  ⊢ min a b + nuclearRepulsion nuclei ≤ Mol.energy ψ
    rcases le_total 0 (AA ψ) with k | k <;> nlinarith
  let S := {a | ∃ ε > 0, ∀ ψ, Mol.IsState ψ → Mol.energy ψ ≤ Mol.groundEnergy+ε → a ≤ AA ψ}
  have m : l ∈ S := ⟨_, sub_pos.2 hl, fun ψ h k => le_of_mul_le_mul_left (by linarith [L0 ψ h]) p⟩
  have U : ∀ x ∈ S, x ≤ (b-par 5)/lam 1 := by
    intro x ⟨ε,q,h⟩; rw [le_div_iff_of_neg n]; refine le_of_forall_pos_le_add fun δ r => ?_
    --> x ε : ℝ;  q : ε > 0
    --> h : ∀ (ψ : (Fin 8 → Space) → ℝ), Mol.IsState ψ → Mol.energy ψ ≤ Mol.groundEnergy + ε → x ≤ AA ψ
    --> δ : ℝ;  r : 0 < δ  ⊢ b - par 5 ≤ x * lam 1 + δ
    obtain ⟨_,⟨ψ,t,rfl⟩,k⟩ := exists_lt_of_csInf_lt (s := Mol.energy '' {ψ | Mol.IsState ψ}) ⟨_,φ,s,rfl⟩ (lt_add_of_pos_right Mol.groundEnergy (lt_min q r))
    --> ψ : (Fin 8 → Space) → ℝ;  t : ψ ∈ {ψ | Mol.IsState ψ};  k : Mol.energy ψ < Mol.groundEnergy + min ε δ
    have := h ψ t (by linarith [min_le_left ε δ]); /-> this : x ≤ AA ψ -/ nlinarith [L1 ψ t, min_le_right ε δ]
  exact ⟨le_csSup (s := S) ⟨_,U⟩ m, not_le.2 ((csSup_le ⟨_,m⟩ U).trans_lt (by rw [div_lt_iff_of_neg n]; /-> ⊢ u * lam 1 < b - par 5 -/ linarith))⟩
end
end
theorem main : Facts → Claim (8.35029) ∧ ¬Claim (12.22804) := by
  intro H
  --> H : Facts
  obtain ⟨a,b,c,d⟩ := H.2.2.2.2.2.2.2.2.2.2.2.2.2.2.2.2.2.2.2.2.2.2.2.2.2.2.2.2.2.2.2.2.2.2.2.2.2.2.2.1
  --> a : 0 < Numerics.lam 0;  b : Numerics.lam 1 < 0
  --> c : Numerics.par 5 + Numerics.lam 0 * 8.35029 < Numerics.low 0 + 8 * Numerics.mu - 28 * Numerics.czero 0 + 8 * Numerics.lam 0
  --> d : Numerics.par 5 + Numerics.lam 1 * 12.22804 < Numerics.low 1 + 8 * Numerics.mu - 28 * Numerics.czero 1 + 8 * Numerics.lam 1
  exact final H a b c d
```
